# Energy of the complex BH₃·BeH₂: bounds proved in Lean

## Problem

I want rigorous lower and upper bounds on the ground-state energy of the complex BH₃·BeH₂, in hartree. It has 14 electrons, whose total spin is free. The Hamiltonian is the nonrelativistic Coulomb one, with fixed point nuclei, and the energy includes their repulsion. The Lean file below gives their positions in bohr.

## Result

The exact value is between -90.463213 and -41.738327. The bounds differ by 54% of the size of the lower one.

## The claim in Lean 4

```lean
import Mathlib

open MeasureTheory

abbrev Space := EuclideanSpace ℝ (Fin 3)

/-- `N` quantum particles: their masses, their potential energy, and a condition on their wave function. -/
structure Particles (N : ℕ) where
  mass : Fin N → ℝ
  potential : (Fin N → Space) → ℝ
  Allowed : ((Fin N → Space) → ℝ) → Prop

def Particles.IsState {N : ℕ} (S : Particles N) (ψ : (Fin N → Space) → ℝ) : Prop :=
  ContDiff ℝ (⊤ : ℕ∞) ψ ∧ HasCompactSupport ψ ∧ S.Allowed ψ ∧ ∫ x, ψ x ^ 2 = 1

noncomputable def kinetic {N : ℕ} (mass : Fin N → ℝ) (ψ : (Fin N → Space) → ℝ)
    (x : Fin N → Space) : ℝ :=
  ∑ i, ∑ k, fderiv ℝ ψ x (Pi.single i (EuclideanSpace.single k 1)) ^ 2 / (2 * mass i)

noncomputable def Particles.energy {N : ℕ} (S : Particles N) (ψ : (Fin N → Space) → ℝ) : ℝ :=
  ∫ x, (kinetic S.mass ψ x + S.potential x * ψ x ^ 2)

noncomputable def Particles.groundEnergy {N : ℕ} (S : Particles N) : ℝ :=
  sInf (S.energy '' {ψ | S.IsState ψ})

/-- The Pauli principle for electrons, of which the first `up` have spin up and the rest spin down. -/
def Pauli {N : ℕ} (up : ℕ) (ψ : (Fin N → Space) → ℝ) : Prop :=
  ∀ i j : Fin N, i ≠ j → (i.val < up ↔ j.val < up) → ∀ x, ψ (x ∘ Equiv.swap i j) = -ψ x

/-- The Coulomb energy of electrons at `x`, among nuclei given as (charge, position). -/
noncomputable def coulomb {N : ℕ} (nuclei : List (ℝ × Space)) (x : Fin N → Space) : ℝ :=
  ∑ i, ((∑ j ∈ Finset.Iio i, 1 / ‖x i - x j‖) - (nuclei.map fun n => n.1 / ‖x i - n.2‖).sum)

/-- The Coulomb repulsion of the nuclei, with each pair counted once. -/
noncomputable def nuclearRepulsion : List (ℝ × Space) → ℝ
  | [] => 0
  | n :: rest => (rest.map fun m => n.1 * m.1 / ‖n.2 - m.2‖).sum + nuclearRepulsion rest

/-- `N` electrons, `up` of them with spin up, among fixed nuclei. -/
noncomputable def molecule (N up : ℕ) (nuclei : List (ℝ × Space)) : Particles N where
  mass _ := 1
  potential x := coulomb nuclei x + nuclearRepulsion nuclei
  Allowed := Pauli up

/-- The same particles, with a further condition on their wave function. -/
def Particles.restrict {N : ℕ} (S : Particles N) (P : ((Fin N → Space) → ℝ) → Prop) : Particles N :=
  { S with Allowed := fun ψ => S.Allowed ψ ∧ P ψ }

/-- The same particles, with `V` added to their potential energy. -/
def Particles.perturb {N : ℕ} (S : Particles N) (V : (Fin N → Space) → ℝ) : Particles N :=
  { S with potential := fun x => S.potential x + V x }

/-- The energy levels, by the min-max principle. They are counted from 0, with multiplicity. -/
noncomputable def Particles.level {N : ℕ} (S : Particles N) (k : ℕ) : ℝ :=
  sInf {E | ∃ ψ : Fin (k + 1) → (Fin N → Space) → ℝ, ∀ c : Fin (k + 1) → ℝ, ∑ a, c a ^ 2 = 1 →
    S.IsState (∑ a, c a • ψ a) ∧ S.energy (∑ a, c a • ψ a) ≤ E}

noncomputable def mean {N : ℕ} (f ψ : (Fin N → Space) → ℝ) : ℝ :=
  ∫ x, f x * ψ x ^ 2

/-- The value of `A` in the ground state, or its least value if there are several: the lower limit of
`A ψ` as the energy of `ψ` tends to the lowest. -/
noncomputable def Particles.groundValue {N : ℕ} (S : Particles N) (A : ((Fin N → Space) → ℝ) → ℝ) : ℝ :=
  sSup {a | ∃ ε > 0, ∀ ψ, S.IsState ψ → S.energy ψ ≤ S.groundEnergy + ε → a ≤ A ψ}

noncomputable def nuclei : List (ℝ × Space) :=
  [(5, !₂[0, 0, 1.522]), (1, !₂[1.88, 0, -0.104]), (1, !₂[0, 1.883, 2.697]),
   (1, !₂[0, -1.883, 2.697]), (4, !₂[0, 0, -2.073]), (1, !₂[0, 0, -4.506]),
   (1, !₂[-1.88, 0, -0.104])]

noncomputable def quantity : ℝ :=
  (molecule 14 7 nuclei).groundEnergy

def Claim (bound : ℝ) : Prop :=
  bound ≤ quantity
```

## Numerical facts

These assertions were checked in ball arithmetic. The proof assumes them, as the proposition `Facts` about exact real numbers, with their definitions in the namespace `Numerics`. A body of `...` stands for an array in the certificate.

```python
def sz(i:Nat)->Nat: ...
def ln(f:Nat)->Nat: ...
def co(f:Nat,n:Nat)->Real: ...
def ex(f:Nat,n:Nat)->Real: ...
def gr(k:Nat)->Real: ...
def rad(k:Nat)->Real: ...
def mu(k:Nat)->Real: ...
def al(k:Nat)->Real: ...
def ce(p:Nat,k:Nat)->Real: ...
def D0(i:Nat,p:Nat)->Real: ...
KK=sz(0)
nb=sz(1)
def ZZ(A:Nat)->Real:
    return 5 if A==0 else 4 if A==4 else 1
def nu(A:Nat,k:Nat)->Real:
    return (1.88 if A==1 else -1.88 if A==6 else 0) if k==0 else (1.883 if A==2 else -1.883 if A==3 else 0) if k==1 else (1.522 if A==0 else 2.697 if A==2 or A==3 else -2.073 if A==4 else -4.506 if A==5 else -0.104)
def nd(A:Nat,B:Nat)->Real:
    return sum((nu(A,k)-nu(B,k))**2 for k in range(3))
def vol(a:Real)->Real:
    return sqrt(pi/a)**3
def ov(a:Real,b:Real,d:Real)->Real:
    return vol(a+b)*exp(-(a*b/(a+b))*d)
def term(a:Real,c:Real,d:Real,k:Nat)->Real:
    l=0 if k==0 else gr(k-1)**2
    h=exp(-a*l)
    e=0 if k==KK else exp(-a*gr(k)**2)
    return max(c*e,c*h)+max(d*(l*e),d*(2/a*exp(-a*l/2) if k==KK else gr(k)**2*h))
def ub(f:Nat,k:Nat,x:Real,y:Real,z:Real)->Real:
    return sum(term(ex(f,n),co(f,n)*x,co(f,n)*(y+z*ex(f,n)),k) for n in range(ln(f)))
def il(k:Nat)->Real:
    return 0 if k==KK else 1/gr(k)
def ih(z:Real,k:Nat)->Real:
    return 0 if k==0 else max(0,z-0.0001*il(k))/gr(k-1)
def hb(m:Nat,A:Nat,n:Nat)->Real:
    return 2*ex(0,m)*ex(10+7*m+A,n)/(2*ex(0,m)-ex(10+7*m+A,n))
def hc(m:Nat,A:Nat,n:Nat)->Real:
    return co(10+7*m+A,n)/vol(2*ex(0,m)+hb(m,A,n))
def hh(m:Nat)->Real:
    return sum(hc(m,A,n)*sum(hc(m,B,l)*ov(hb(m,A,n),hb(m,B,l),nd(A,B)) for B in range(7) for l in range(ln(10+7*m+B))) for A in range(7) for n in range(ln(10+7*m+A)))
def bd(p:Nat,q:Nat)->Real:
    return sum((ce(p,k)-ce(q,k))**2 for k in range(3))
def pc(p:Nat,q:Nat,k:Nat)->Real:
    return (al(p)*ce(p,k)+al(q)*ce(q,k))/(al(p)+al(q))
def pk(p:Nat,q:Nat)->Real:
    return exp(-(al(p)*al(q)/(al(p)+al(q)))*bd(p,q))
@table(nb,nb)
def SS(p:Nat,q:Nat)->Real:
    return pk(p,q)*vol(al(p)+al(q))
@table(8,7,nb)
def GS(t:Nat,i:Nat,p:Nat)->Real:
    return D0(i,p) if t==0 else GS(t-1,i,p) if i<t else GS(t-1,i,p)-sum(GS(t-1,i,q)*GS(t-1,t-1,r)*SS(q,r) for q in range(nb) for r in range(nb))/sum(GS(t-1,t-1,q)*GS(t-1,t-1,r)*SS(q,r) for q in range(nb) for r in range(nb))*GS(t-1,t-1,p)
@table(8,7)
def NN(t:Nat,i:Nat)->Real:
    return sum(GS(t,i,p)*GS(t,i,q)*SS(p,q) for p in range(nb) for q in range(nb))
def CC(i:Nat,p:Nat)->Real:
    return GS(7,i,p)/sqrt(NN(7,i))
def TT(i:Nat,j:Nat,k:Nat)->Real:
    return sum(CC(i,p)*CC(j,q)*(4*al(p)*al(q)*pk(p,q)*(((pc(p,q,k)-ce(p,k))*(pc(p,q,k)-ce(q,k))+1/(2*(al(p)+al(q))))*vol(al(p)+al(q)))) for p in range(nb) for q in range(nb))
def ac(a:Real,i:Nat,j:Nat,p:Nat,q:Nat)->Real:
    return CC(i,p)*CC(j,q)*pk(p,q)*vol(al(p)+al(q)+a)
def aex(a:Real,p:Nat,q:Nat)->Real:
    return (al(p)+al(q))*a/(al(p)+al(q)+a)
def VV(a:Real,i:Nat,A:Nat)->Real:
    return sum(ac(a,i,i,p,q)*exp(-aex(a,p,q)*sum((nu(A,k)-pc(p,q,k))**2 for k in range(3))) for p in range(nb) for q in range(nb))
@table(ln(2),7,7,nb,nb)
def AC(m:Nat,i:Nat,j:Nat,p:Nat,q:Nat)->Real:
    return ac(2*ex(2,m),i,j,p,q)
@table(ln(2),nb,nb,nb,nb)
def OO(m:Nat,p:Nat,q:Nat,r:Nat,s:Nat)->Real:
    return ov(aex(2*ex(2,m),p,q),aex(2*ex(2,m),r,s),sum((pc(p,q,k)-pc(r,s,k))**2 for k in range(3)))
@table(ln(2),7,7,nb,nb)
def YY(m:Nat,i:Nat,j:Nat,p:Nat,q:Nat)->Real:
    return sum(AC(m,i,j,r,s)*OO(m,p,q,r,s) for r in range(nb) for s in range(nb))
def EE(m:Nat,i:Nat,j:Nat,k:Nat,l:Nat)->Real:
    return sum(AC(m,i,j,p,q)*YY(m,k,l,p,q) for p in range(nb) for q in range(nb))
NR=sum(ZZ(A)*ZZ(B)/sqrt(nd(A,B)) if A<B else 0 for A in range(7) for B in range(7))
LO=NR-0.0091-14*sum(mu(A) for A in range(7))-sum(co(0,m)*(7+vol(4*ex(0,m))*hh(m)/2) for m in range(ln(0)))
UP=0.5028*sum(TT(i%7,i%7,k) for k in range(3) for i in range(14))+(NR+0.1106)-sum(ZZ(A)*sum(co(1,m)*sum(VV(ex(1,m),i%7,A) for i in range(14)) for m in range(ln(1))) for A in range(7))+sum(co(2,m)/2*sum(0 if i==j else (EE(m,i%7,i%7,j%7,j%7)-(EE(m,i%7,j%7,j%7,i%7) if i//7==j//7 else 0))/vol(4*ex(2,m)) for i in range(14) for j in range(14)) for m in range(ln(2)))
assert all(0<al(p) for p in range(nb))
assert all(0<ex(f,n) for f in range(10+7*ln(0)) for n in range(ln(f)))
assert all(0<NN(t,i) for t in range(8) for i in range(7))
assert all(0<gr(k) for k in range(KK+1))
assert 0<KK and gr(0)<0.00002
assert all(0<co(0,m) for m in range(ln(0)))
assert all(ex(10+7*m+A,n)<2*ex(0,m) for m in range(ln(0)) for A in range(7) for n in range(ln(10+7*m+A)))
assert all(A==B or rad(A)+rad(B)<sqrt(nd(A,B)) for A in range(7) for B in range(7))
assert all(ub(f,k,1,0,0)<=il(k)+0.0001 for k in range(KK+1) for f in range(2))
assert all(ih(1,k)+ub(2,k,-1,0,0)<=0.001 for k in range(KK+1))
assert all(ih(ZZ(A),k)+ub(3+A,k,-3,0,2)/2+max(ub(3+A,k,1,0,0),ub(3+A,k,-1,0,0))*max(ub(3+A,k,0,1,0),ub(3+A,k,0,-1,0))/(0.988 if k<KK and gr(k)<rad(A) else 0.001)/2+sum(co(0,m)*ub(10+7*m+A,k,-1,0,0) for m in range(ln(0)))<=mu(A) for k in range(KK+1) for A in range(7))
assert -90.463213<=show(LO) and show(UP)< -41.738327
```

The certificate's arrays, by value or by size: ex: 73 × 40; co: 73 × 40; ln: 73; gr: 234997; rad: 7; mu: 7; al: 34; ce: 34 × 3; D0: 7 × 34; sz = [234996, 34].

The calls to `show` printed:

```text
[-90.46321276451936514850943 +/- 4.17e-24]
[-41.73832711912187621433047 +/- 1.21e-24]
```

## Proof

Comments that start with `-->` or `/->` are Lean's own output: what is new in the first goal and its hypotheses before the next tactic, apart from very long entries. In them, … is a subterm that hasn't changed since that goal or hypothesis was last shown.

```lean
open Numerics Finset Filter Topology
noncomputable section
section
variable {α ι:Type} [MeasureSpace α] {f g:α→ℝ} {a b:ℝ}
def HI (f:α→ℝ) (a:ℝ) := Integrable f ∧ ∫ x,f x = a
def LI (f:α→ℝ) (a:ℝ) := Integrable f ∧ ∫ x,f x  ≤  a
lemma HI.add (h:HI f a) (k:HI g b):HI (fun x=>f x+g x) (a+b) := ⟨h.1.add k.1,by rw [integral_add h.1 k.1,h.2,k.2]⟩
lemma HI.sub (h:HI f a) (k:HI g b):HI (fun x=>f x-g x) (a-b) := ⟨h.1.sub k.1,by rw [integral_sub h.1 k.1,h.2,k.2]⟩
lemma HI.mul (h:HI f a) (c:ℝ):HI (fun x=>c*f x) (c*a) := ⟨h.1.const_mul c,by rw [integral_const_mul,h.2]⟩
lemma HI.cg (h:HI f a) (k:∀x,f x=g x) (l:a=b):HI g b := by rwa [←funext k,←l]
lemma HI.sum (s:Finset ι) {f:ι → α→ℝ} {a:ι→ℝ} (h:∀i∈s,HI (f i) (a i)):HI (fun x=>∑i∈s,f i x) (∑i∈s,a i) := …  -- left out, as it's much like another proof
lemma HI.prod [Fintype ι] [SigmaFinite (volume:Measure α)] {f:ι → α→ℝ} {a:ι→ℝ} (h:∀i,HI (f i) (a i)):HI (fun x:ι → α=>∏i,f i (x i)) (∏i,a i) := …  -- left out, as it's much like another proof
lemma LI.add (h:LI f a) (k:LI g b):LI (fun x=>f x+g x) (a+b) := ⟨h.1.add k.1,by rw [integral_add h.1 k.1];exact add_le_add h.2 k.2⟩
lemma LI.mul (h:LI f a) (c:ℝ) (k:0 ≤ c):LI (fun x=>c*f x) (c*a) := ⟨h.1.const_mul c,by rw [integral_const_mul];/-> ⊢ c * ∫ (a : α), f a ≤ c * a -/ exact mul_le_mul_of_nonneg_left h.2 k⟩
lemma LI.sum (s:Finset ι) {f:ι → α→ℝ} {a:ι→ℝ} (h:∀i∈s,LI (f i) (a i)):LI (fun x=>∑i∈s,f i x) (∑i∈s,a i) :=
 ⟨integrable_finset_sum _ fun i k=>(h i k).1,by rw [integral_finset_sum _ fun i k=>(h i k).1];/-> ⊢ ∑ i ∈ s, ∫ (a : α), f i a ≤ ∑ i ∈ s, a i -/ exact sum_le_sum fun i k=>(h i k).2⟩
lemma fatou {F:ℕ → α→ℝ} (h:∀n,LI (F n) a) (p:∀n x,0 ≤ F n x) (q:∀x,0 ≤ f x) (t:∀ᵐ x,Tendsto (F · x) atTop (𝓝 (f x))):LI f a := by
 have m:=aestronglyMeasurable_of_tendsto_ae _ (fun n=>(h n).1.1) t
 --> m : AEStronglyMeasurable f volume
 have l:∫⁻ x,ENNReal.ofReal (f x)  ≤  ENNReal.ofReal a := by
  rw [lintegral_congr_ae (t.mono fun x h=>(ENNReal.tendsto_ofReal h).liminf_eq.symm)]
  --> ⊢ ∫⁻ (a : α), liminf (fun a_1 => ENNReal.ofReal (F a_1 a)) atTop ≤ ENNReal.ofReal a
  refine (lintegral_liminf_le' fun n=>(h n).1.aemeasurable.ennreal_ofReal).trans (liminf_le_of_frequently_le' (.of_forall fun n=>?_))
  --> n : ℕ  ⊢ ∫⁻ (a : α), ENNReal.ofReal (F n a) ≤ ENNReal.ofReal a
  rw [←ofReal_integral_eq_lintegral_ofReal (h n).1 (.of_forall (p n))]
  --> ⊢ ENNReal.ofReal (∫ (x : α), F n x) ≤ ENNReal.ofReal a
  exact ENNReal.ofReal_le_ofReal (h n).2
 refine ⟨⟨m,(hasFiniteIntegral_iff_ofReal (.of_forall q)).2 (l.trans_lt (by simp))⟩,?_⟩
 --> ⊢ ∫ (x : α), f x ≤ a
 rw [integral_eq_lintegral_of_nonneg_ae (.of_forall q) m]
 --> ⊢ (∫⁻ (a : α), ENNReal.ofReal (f a)).toReal ≤ a
 exact ENNReal.toReal_le_of_le_ofReal ((integral_nonneg (p 0)).trans (h 0).2) l
end
macro "sc" : tactic => `(tactic| repeat (with_reducible refine Finset.sum_congr rfl fun _ _=>?_))
abbrev Cf := Fin 14 → Space
def ee (i:Fin 14) (k:Fin 3):Cf := Pi.single i (EuclideanSpace.single k 1)
def pt (f:ℕ→ℝ):Space := WithLp.toLp 2 fun k=>f k
lemma ns (x:Space):‖x‖^2=∑k,x k^2 := by simp [EuclideanSpace.norm_sq_eq]
lemma ptd (f g):‖pt f-pt g‖^2=∑k∈range 3,(f k-g k)^2 := by rw [ns,sum_range];rfl
def ga (a:ℝ) (A x:Space) := Real.exp (-a*‖x-A‖^2)
lemma gsym (a A x):ga a A x=ga a x A := by rw [ga,ga,norm_sub_rev]
lemma gprod (a A x):ga a A x=∏k,Real.exp (-a*(x k-A k)^2) := by rw [ga,ns,mul_sum,Real.exp_sum];rfl
lemma mom {a:ℝ} (h:0<a) (P u v w:ℝ):HI (fun x:ℝ=>(u+v*(x-P)+w*(x-P)^2)*Real.exp (-a*(x-P)^2)) ((u+w/(2*a))*√(Real.pi/a)) := …  -- left out, as it's proved elsewhere
lemma HI.sp {f:(Fin 3→ℝ)→ℝ} {a} (h:HI f a):HI (fun x:Space=>f x.ofLp) a := …  -- left out, as it's much like another proof
lemma mom3 {a:ℝ} (h:0<a) (P:Space) (k:Fin 3) (u v w:ℝ):HI (fun x:Space=>(u+v*(x k-P k)+w*(x k-P k)^2)*ga a P x) ((u+w/(2*a))*vol a) := by
 refine (HI.prod fun j=>mom h (P j) (if j=k then u else 1) (if j=k then v else 0) (if j=k then w else 0)).sp.cg (fun x=>?_) ?_ <;>
  simp only [gprod,vol,Fin.prod_univ_three] <;> fin_cases k <;> simp [-mul_eq_mul_left_iff,-mul_eq_mul_right_iff] <;> ring
lemma gi {a:ℝ} (h:0<a) (P):HI (ga a P) (vol a) := by simpa using mom3 h P 0 1 0 0
lemma gmul {a b:ℝ} (h:0<a+b) (A B P x:Space) (e:∀k,P k=(a*A k+b*B k)/(a+b)):ga a A x*ga b B x=ga (a*b/(a+b)) B A*ga (a+b) P x := by
 simp only [ga,←Real.exp_add,ns,Fin.sum_univ_three,PiLp.sub_apply,e];congr 1;field_simp;ring
lemma gg {a b:ℝ} (h:0<a) (k:0<b) (A B):HI (fun x=>ga a A x*ga b B x) (ov a b (‖A-B‖^2)) :=
 ((gi (add_pos h k) (WithLp.toLp 2 fun k=>(a*A k+b*B k)/(a+b))).mul _).cg (fun x=>(gmul (add_pos h k) A B _ x fun _=>rfl).symm) (mul_comm _ _)
lemma vp {a:ℝ} (h:0<a):0<vol a := by unfold vol;positivity
lemma g2 {a:ℝ} (h:0<a) (A B):HI (fun x=>ga (2*a) A x*ga (2*a) B x) (vol (4*a)*ga a B A) := by
 refine (gg (by positivity) (by positivity) A B).cg (fun _=>rfl) ?_
 --> ⊢ ov (2 * a) (2 * a) (‖A - B‖ ^ 2) = vol (4 * a) * ga a B A
 rw [ov,ga,show 2*a+2*a=4*a by ring,show 2*a*(2*a)/(4*a)=a by field_simp;/-> ⊢ 2 ^ 2 = 4 -/ ring]
def GG (f:ℕ) (s:ℝ) := ∑n∈range (ln f),co f n*Real.exp (-ex f n*s)
def G1 (f:ℕ) (s:ℝ) := ∑n∈range (ln f),co f n*(Real.exp (-ex f n*s)*(-ex f n))
def In (k:ℕ) (r:ℝ) := k<KK+1 ∧ (k≠0 → gr (k-1) ≤ r) ∧ (k≠KK → r ≤ gr k)
lemma cover (r):∃k,In k r := by
 classical
 have h:∃k,k=KK ∨ r ≤ gr k := ⟨KK,.inl rfl⟩
 refine ⟨Nat.find h,Nat.lt_succ_of_le (Nat.find_min' h (.inl rfl)),fun z=>?_,(Nat.find_spec h).resolve_left⟩
 --> z : Nat.find h ≠ 0  ⊢ gr (Nat.find h - 1) ≤ r
 exact (not_le.1 (not_or.1 (Nat.find_min h (m:=Nat.find h-1) (by omega))).2).le
lemma mx (c:ℝ) {l x h:ℝ} (a:l ≤ x) (b:x ≤ h):c*x ≤ max (c*l) (c*h) := by
 rcases le_total 0 c with k|k
 exacts [le_max_of_le_right (by nlinarith),le_max_of_le_left (by nlinarith)]
lemma ubs (H:Facts) {k r} (I:In k r) (p:0 ≤ r) (f) (hf:f<10+7*ln 0) (x y z:ℝ):(x+y*r^2)*GG f (r^2)-z*r^2*G1 f (r^2) ≤ ub f k x y z := by
 simp only [GG,G1,ub,mul_sum,←sum_sub_distrib]
 --> ⊢ ∑ x_1 ∈ range (ln f), ((x + y * r ^ 2) * (co f x_1 * Real.exp (-ex f x_1 * r ^ 2)) - z * r ^ 2 * (co f x_1 * (Real.exp (-ex f x_1 * r ^ 2) * -ex f x_1))) ≤ ∑ n ∈ range (ln f), term (ex f n) (co f n * x) (co f n * (y + z * ex f n)) k
 refine sum_le_sum fun n hn=>?_
 --> n : ℕ;  hn : n ∈ range (ln f)
 --> ⊢ (x + y * r ^ 2) * (co f n * Real.exp (-ex f n * r ^ 2)) - z * r ^ 2 * (co f n * (Real.exp (-ex f n * r ^ 2) * -ex f n)) ≤ …
 have ha:=H.2.1 f hf n (mem_range.1 hn)
 --> ha : 0 < ex f n
 generalize ex f n=a at *
 --> a : ℝ;  ha : 0 < a
 --> ⊢ (x + y * r ^ 2) * (co f n * Real.exp (-a * r ^ 2)) - z * r ^ 2 * (co f n * (Real.exp (-a * r ^ 2) * -a)) ≤ term a (co f n * x) (co f n * (y + z * a)) k
 have l:(if k=0 then 0 else gr (k-1)^2) ≤ r^2 := by
  split_ifs with h
  --> h : k = 0  ⊢ 0 ≤ r ^ 2
  · positivity
  --> h : ¬k = 0  ⊢ gr (k - 1) ^ 2 ≤ r ^ 2
  · exact pow_le_pow_left₀ (H.2.2.2.1 _ (by have:=I.1;omega)).le (I.2.1 h) 2
 simp only [Numerics.term]
 have l0:0 ≤ (if k=0 then 0 else gr (k-1)^2) := by positivity
 generalize (if k=0 then 0 else gr (k-1)^2)=L at *
 --> L : ℝ;  l : L ≤ r ^ 2;  l0 : 0 ≤ L
 --> ⊢ … ≤ max (co f n * x * if k = KK then 0 else Real.exp (-a * gr k ^ 2)) (co f n * x * Real.exp (-a * L)) + max (co f n * (y + z * a) * (L * if k = KK then 0 else Real.exp (-a * gr k ^ 2))) (co f n * (y + z * a) * if k = KK then 2 / a * Real.exp (-a * L / 2) else gr k ^ 2 * Real.exp (-a * L))
 have u:=fun h=>pow_le_pow_left₀ p (I.2.2 h) 2
 --> u : k ≠ KK → r ^ 2 ≤ gr k ^ 2
 have e1:Real.exp (-a*r^2) ≤ Real.exp (-a*L) := Real.exp_le_exp.2 (by nlinarith)
 have e2:(if k=KK then 0 else Real.exp (-a*gr k^2)) ≤ Real.exp (-a*r^2) := by
  split_ifs with h
  --> h : k = KK  ⊢ 0 ≤ Real.exp (-a * r ^ 2)
  · positivity
  --> h : ¬k = KK  ⊢ Real.exp (-a * gr k ^ 2) ≤ Real.exp (-a * r ^ 2)
  · exact Real.exp_le_exp.2 (by nlinarith [u h])
 refine le_trans (le_of_eq (by ring)) (add_le_add (mx _ e2 e1) (mx _ (mul_le_mul l e2 (by positivity) (by positivity)) ?_))
 --> ⊢ r ^ 2 * Real.exp (-a * r ^ 2) ≤ if k = KK then 2 / a * Real.exp (-a * L / 2) else gr k ^ 2 * Real.exp (-a * L)
 split_ifs with h
 --> h : k = KK  ⊢ r ^ 2 * Real.exp (-a * r ^ 2) ≤ 2 / a * Real.exp (-a * L / 2)
 · have:r^2 ≤ 2/a*Real.exp (a*r^2/2) := by
    rw [div_mul_eq_mul_div,le_div_iff₀ ha];/-> ⊢ r ^ 2 * a ≤ 2 * Real.exp (a * r ^ 2 / 2) -/ linarith [Real.add_one_le_exp (a*r^2/2)]
   refine (mul_le_mul_of_nonneg_right this (by positivity)).trans ?_
   --> ⊢ 2 / a * Real.exp (a * r ^ 2 / 2) * Real.exp (-a * r ^ 2) ≤ 2 / a * Real.exp (-a * L / 2)
   rw [mul_assoc,←Real.exp_add];gcongr;/-> ⊢ a * r ^ 2 / 2 + -a * r ^ 2 ≤ -a * L / 2 -/ nlinarith
 --> h : ¬k = KK  ⊢ r ^ 2 * Real.exp (-a * r ^ 2) ≤ gr k ^ 2 * Real.exp (-a * L)
 · exact mul_le_mul (u h) e1 (by positivity) (by positivity)
lemma ils {k r} (I:In k r) (p:0<r):il k ≤ 1/r := by
 unfold il;split_ifs with h
 --> h : k = KK  ⊢ 0 ≤ 1 / r
 exacts [by positivity,one_div_le_one_div_of_le p (I.2.2 h)]
lemma ihs (H:Facts) {k r} (I:In k r) (p:0<r) {z:ℝ} (hz:z ≤ 5):z/r-0.0001*(1/r^2) ≤ ih z k := by
 rw [show z/r-0.0001*(1/r^2)=(z-0.0001*(1/r))/r by ring]
 --> ⊢ (z - 1e-4 * (1 / r)) / r ≤ ih z k
 unfold ih;split_ifs with h
 --> h : k = 0  ⊢ (z - 1e-4 * (1 / r)) / r ≤ 0
 · subst h
   --> I : In 0 r
   have a:=H.2.2.2.2.1
   --> a : 0 < KK ∧ gr 0 < 2e-5
   have b:=I.2.2 a.1.ne
   --> b : r ≤ gr 0
   have:50000 ≤ 1/r := by rw [le_div_iff₀ p];/-> ⊢ 50000 * r ≤ 1 -/ linarith [a.2]
   exact div_nonpos_of_nonpos_of_nonneg (by linarith) p.le
 --> h : ¬k = 0  ⊢ (z - 1e-4 * (1 / r)) / r ≤ max 0 (z - 1e-4 * il k) / gr (k - 1)
 · exact div_le_div₀ (le_max_left _ _) (le_max_of_le_right (by linarith [ils I p])) (H.2.2.2.1 _ (by have:=I.1;omega)) (I.2.1 h)
lemma below (H:Facts) {r:ℝ} (p:0<r) (f) (h:f<2):GG f (r^2) ≤ 1/r+0.0001 := by
 obtain ⟨k,I⟩:=cover r
 --> k : ℕ;  I : In k r
 linarith [ubs H I p.le f (by omega) 1 0 0,ils I p,H.2.2.2.2.2.2.2.2.1 k I.1 f h]
lemma above (H:Facts) {r:ℝ} (p:0<r):1/r ≤ GG 2 (r^2)+0.0001*(1/r^2)+0.001 := by
 obtain ⟨k,I⟩:=cover r
 --> k : ℕ;  I : In k r
 linarith [ubs H I p.le 2 (by omega) (-1) 0 0,ihs H I p (z:=1) (by norm_num),H.2.2.2.2.2.2.2.2.2.1 k I.1]
def th (A:ℕ) (r:ℝ):ℝ := if r<rad A then 0.988 else 0.001
lemma thp (A r):0<th A r := by unfold th;/-> ⊢ 0 < if r < rad A then 0.988 else 1e-3 -/ positivity
lemma zz (A):0 ≤ ZZ A ∧ ZZ A ≤ 5 := by unfold ZZ;/-> ⊢ 0 ≤ ↑(if A = 0 then 5 else if A = 4 then 4 else 1) ∧ ↑(if A = 0 then 5 else if A = 4 then 4 else 1) ≤ 5 -/ split_ifs <;> norm_num
lemma radial (H:Facts) {r:ℝ} (p:0<r) (A) (h:A<7):ZZ A/r+r^2*GG (3+A) (r^2)^2/th A r/2 ≤ mu A+0.0001*(1/r^2)+(3*GG (3+A) (r^2)+2*r^2*G1 (3+A) (r^2))/2+∑m∈range (ln 0),co 0 m*GG (10+7*m+A) (r^2) := by
 obtain ⟨k,I⟩:=cover r
 --> k : ℕ;  I : In k r
 have a:=H.2.2.2.2.2.2.2.2.2.2.1 k I.1 A h
 --> a : ih (ZZ A) k + ub (3 + A) k (-3) 0 2 / 2 + (max (ub (3 + A) k 1 0 0) (ub (3 + A) k (-1) 0 0) * max (ub (3 + A) k 0 1 0) (ub (3 + A) k 0 (-1) 0) / if k < KK ∧ gr k < rad A then 0.988 else 1e-3) / 2 + ∑ m ∈ range (ln 0), co 0 m * ub (10 + 7 * m + A) k (-1) 0 0 ≤ mu A
 have u:=ubs H I p.le (3+A) (by omega)
 --> u : ∀ (x y z : ℝ), (x + y * r ^ 2) * GG (3 + A) (r ^ 2) - z * r ^ 2 * G1 (3 + A) (r ^ 2) ≤ ub (3 + A) k x y z
 have b:|GG (3+A) (r^2)| ≤ max (ub (3+A) k 1 0 0) (ub (3+A) k (-1) 0 0) := max_le_max (by linarith [u 1 0 0]) (by linarith [u (-1) 0 0])
 have c:|r^2*GG (3+A) (r^2)| ≤ max (ub (3+A) k 0 1 0) (ub (3+A) k 0 (-1) 0) := max_le_max (by linarith [u 0 1 0]) (by linarith [u 0 (-1) 0])
 have d:=mul_le_mul b c (abs_nonneg _) ((abs_nonneg _).trans b)
 --> d : |GG (3 + A) (r ^ 2)| * |r ^ 2 * GG (3 + A) (r ^ 2)| ≤ max (ub (3 + A) k 1 0 0) (ub (3 + A) k (-1) 0 0) * max (ub (3 + A) k 0 1 0) (ub (3 + A) k 0 (-1) 0)
 rw [←abs_mul,mul_left_comm,←sq] at d
 --> d : |r ^ 2 * GG (3 + A) (r ^ 2) ^ 2| ≤ …
 have t:(if k<KK ∧ gr k<rad A then 0.988 else 0.001) ≤ th A r := by
  unfold th;split_ifs with a b <;> try norm_num
  --> a : k < KK ∧ gr k < rad A;  b : ¬r < rad A  ⊢ False
  exact b ((I.2.2 a.1.ne).trans_lt a.2)
 have e:=div_le_div₀ ((abs_nonneg _).trans d) ((le_abs_self _).trans d) (by positivity) t
 --> e : r ^ 2 * GG (3 + A) (r ^ 2) ^ 2 / th A r ≤ max (ub (3 + A) k 1 0 0) (ub (3 + A) k (-1) 0 0) * max (ub (3 + A) k 0 1 0) (ub (3 + A) k 0 (-1) 0) / if k < KK ∧ gr k < rad A then 0.988 else 1e-3
 have f:0 ≤ ∑m∈range (ln 0),co 0 m*(GG (10+7*m+A) (r^2)+ub (10+7*m+A) k (-1) 0 0) := sum_nonneg fun m hm=>by
  --> m : ℕ;  hm : m ∈ range (ln 0)
  --> ⊢ 0 ≤ co 0 m * (GG (10 + 7 * m + A) (r ^ 2) + ub (10 + 7 * m + A) k (-1) 0 0)
  rw [mem_range] at hm
  --> hm : m < ln 0
  exact mul_nonneg (H.2.2.2.2.2.1 m hm).le (by linarith [ubs H I p.le (10+7*m+A) (by omega) (-1) 0 0])
 simp only [mul_add,sum_add_distrib] at f
 --> f : 0 ≤ ∑ x ∈ range (ln 0), co 0 x * GG (10 + 7 * x + A) (r ^ 2) + ∑ x ∈ range (ln 0), co 0 x * ub (10 + 7 * x + A) k (-1) 0 0
 linarith [u (-3) 0 2,ihs H I p (zz A).2]
def Dv (F G:Cf→ℝ) (v:Cf) := ∀x,HasDerivAt (fun t:ℝ=>F (x+t•v)) (G x) 0
lemma Dv.eq {F G v} (h:Dv F G v) (d:Differentiable ℝ F) (x):fderiv ℝ F x v=G x :=
 HasDerivAt.unique ((d x).hasFDerivAt.hasLineDerivAt v) (h x)
abbrev MM := molecule 14 7 nuclei
def DD (ψ:Cf→ℝ) (i) := ∑k,∫x,fderiv ℝ ψ x (ee i k)^2
section
variable {ψ:Cf→ℝ} (S:MM.IsState ψ)
include S
lemma ci {f:Cf→ℝ} (h:Continuous f):Integrable fun x=>f x*ψ x := (h.mul S.1.continuous).integrable_of_hasCompactSupport S.2.1.mul_left
lemma ci2 {f:Cf→ℝ} (h:Continuous f):Integrable fun x=>f x*ψ x^2 := by simpa [sq,mul_assoc] using ci S (h.mul S.1.continuous)
lemma cd (v):Continuous fun x=>fderiv ℝ ψ x v := (S.1.continuous_fderiv (by simp)).clm_apply continuous_const
lemma di (v):Integrable fun x=>fderiv ℝ ψ x v^2 := by
 simp only [sq];exact ((cd S v).mul (cd S v)).integrable_of_hasCompactSupport (S.2.1.fderiv_apply ℝ v).mul_left
lemma fld {F G v} (c:ContDiff ℝ 1 F) (h:Dv F G v) {t:ℝ} (p:0<t):LI (fun x=>(G x-F x^2/t)*ψ x^2) (t*∫x,fderiv ℝ ψ x v^2) := by
 have d:=c.differentiable (by simp)
 --> d : Differentiable ℝ F
 have e:=S.1.differentiable (by simp)
 --> e : Differentiable ℝ ψ
 have cf:=c.continuous
 --> cf : Continuous F
 have g:Continuous G := ((c.continuous_fderiv (by simp)).clm_apply continuous_const).congr (h.eq d)
 have q (x):fderiv ℝ (fun x=>ψ x^2) x v=2*fderiv ℝ ψ x v*ψ x := by rw [((e x).hasFDerivAt.pow 2).fderiv];simp;/-> ⊢ 2 * ψ x * (fderiv ℝ ψ x) v = 2 * (fderiv ℝ ψ x) v * ψ x -/ ring
 have i:Integrable fun x=>F x*(2*fderiv ℝ ψ x v*ψ x) := by
  simp only [←mul_assoc];/-> ⊢ Integrable (fun x => F x * 2 * (fderiv ℝ ψ x) v * ψ x) volume -/ exact ci S ((cf.mul continuous_const).mul (cd S v))
 have b:=integral_mul_fderiv_eq_neg_fderiv_mul_of_integrable (μ:=volume) (f:=F) (g:=fun x=>ψ x^2) (v:=v) (by simpa only [h.eq d] using ci2 S g) (by simpa only [q] using i) (ci2 S cf) (fun x _=>d x) (fun x _=>(e x).pow 2)
 --> b : ∫ (x : Cf), F x * (fderiv ℝ (fun x => ψ x ^ 2) x) v = -∫ (x : Cf), (fderiv ℝ F x) v * ψ x ^ 2
 simp only [q,h.eq d] at b
 --> b : ∫ (x : Cf), F x * (2 * (fderiv ℝ ψ x) v * ψ x) = -∫ (x : Cf), G x * ψ x ^ 2
 have k:=(HI.add ⟨i,b⟩ ⟨ci2 S g,rfl⟩).add (HI.mul ⟨di S v,rfl⟩ t)
 --> k : HI (fun x => F x * (2 * (fderiv ℝ ψ x) v * ψ x) + G x * ψ x ^ 2 + t * (fderiv ℝ ψ x) v ^ 2) (((-∫ (x : Cf), G x * ψ x ^ 2) + ∫ (x : Cf), G x * ψ x ^ 2) + t * ∫ (x : Cf), (fderiv ℝ ψ x) v ^ 2)
 have j:=ci2 S (f:=fun x=>G x-F x^2/t) (by fun_prop)
 --> j : Integrable (fun x => (G x - F x ^ 2 / t) * ψ x ^ 2) volume
 refine ⟨j,(integral_mono j k.1 fun x=>?_).trans (by rw [k.2];/-> ⊢ ((-∫ (x : Cf), G x * ψ x ^ 2) + ∫ (x : Cf), G x * ψ x ^ 2) + t * ∫ (x : Cf), (fderiv ℝ ψ x) v ^ 2 ≤ t * ∫ (x : Cf), (fderiv ℝ ψ x) v ^ 2 -/ simp)⟩
 --> x : Cf
 --> ⊢ (G x - F x ^ 2 / t) * ψ x ^ 2 ≤ F x * (2 * (fderiv ℝ ψ x) v * ψ x) + G x * ψ x ^ 2 + t * (fderiv ℝ ψ x) v ^ 2
 dsimp only;field_simp;/-> ⊢ (G x * t - F x ^ 2) * ψ x ^ 2 ≤ t * (ψ x * (F x * 2 * (fderiv ℝ ψ x) v + G x * ψ x) + t * (fderiv ℝ ψ x) v ^ 2) -/ nlinarith [sq_nonneg (F x*ψ x+t*fderiv ℝ ψ x v)]
end
def Ok (y:Cf → Space) (i) := ContDiff ℝ 1 y ∧ ∀x k (t:ℝ),y (x+t•ee i k)=y x+t•EuclideanSpace.single k 1
lemma ok1 (i A):Ok (fun x=>x i-A) i := ⟨by fun_prop,fun x k t=>by simp [ee];/-> ⊢ x i + t • EuclideanSpace.single k 1 - A = x i - A + t • EuclideanSpace.single k 1 -/ abel⟩
lemma ok2 {i j} (h:i≠j):Ok (fun x=>x i-x j) i := ⟨by fun_prop,fun x k t=>by simp [ee,h.symm];/-> ⊢ x i + t • EuclideanSpace.single k 1 - x j = x i - x j + t • EuclideanSpace.single k 1 -/ abel⟩
lemma ae1 (i) (A:Space):∀ᵐ x:Cf,0<‖x i-A‖ := …  -- left out, as it's much like another proof
lemma ae2 {i j} (h:i≠j):∀ᵐ x:Cf,0<‖x i-x j‖ := …  -- left out, as it's much like another proof
lemma Ok.dv {y i} (h:Ok y i) {u w:ℝ→ℝ} (d:∀s,0 ≤ s → HasDerivAt u (w s) s) (k):Dv (fun x=>y x k*u (‖y x‖^2)) (fun x=>u (‖y x‖^2)+2*y x k^2*w (‖y x‖^2)) (ee i k) := by
 intro x
 --> x : Cf  ⊢ HasDerivAt (fun t => … (x + t • ee i k)) (… x) 0
 have e (t:ℝ):‖y x+t•EuclideanSpace.single k 1‖^2=‖y x‖^2+t*(2*y x k+t) := by
  simp only [ns,Fin.sum_univ_three];/-> ⊢ (y x + t • EuclideanSpace.single k 1).ofLp 0 ^ 2 + (y x + t • EuclideanSpace.single k 1).ofLp 1 ^ 2 + (y x + t • EuclideanSpace.single k 1).ofLp 2 ^ 2 = (y x).ofLp 0 ^ 2 + (y x).ofLp 1 ^ 2 + (y x).ofLp 2 ^ 2 + t * (2 * (y x).ofLp k + t) -/ fin_cases k <;> simp <;> ring
 simp only [h.2,e]
 --> ⊢ HasDerivAt (fun t => (y x + t • EuclideanSpace.single k 1).ofLp k * u (‖y x‖ ^ 2 + t * (2 * (y x).ofLp k + t))) (u (‖y x‖ ^ 2) + …) 0
 have I:=hasDerivAt_id' (0:ℝ)
 --> I : HasDerivAt (fun x => x) 1 0
 have:=(I.const_add (y x k)).fun_mul ((d (‖y x‖^2) (by positivity)).comp_of_eq 0 ((I.fun_mul (I.const_add (2*y x k))).const_add (‖y x‖^2)) (by simp))
 --> this : HasDerivAt (fun i => ((y x).ofLp k + i) * (u ∘ fun x_1 => ‖y x‖ ^ 2 + x_1 * (2 * (y x).ofLp k + x_1)) i) (1 * (u ∘ fun x_1 => ‖y x‖ ^ 2 + x_1 * (2 * (y x).ofLp k + x_1)) 0 + ((y x).ofLp k + 0) * (w (‖y x‖ ^ 2) * (1 * (2 * (y x).ofLp k + 0) + 0 * 1))) 0
 refine (this.congr_deriv (by simp;ring)).congr_of_eventuallyEq (.of_forall fun t=>by simp)
lemma sdv (y:Space) (u w:ℝ):∑k,(u+2*y k^2*w)=3*u+2*‖y‖^2*w := by simp only [ns,Fin.sum_univ_three];/-> ⊢ u + 2 * y.ofLp 0 ^ 2 * w + (u + 2 * y.ofLp 1 ^ 2 * w) + (u + 2 * y.ofLp 2 ^ 2 * w) = 3 * u + 2 * (y.ofLp 0 ^ 2 + y.ofLp 1 ^ 2 + y.ofLp 2 ^ 2) * w -/ ring
lemma hardy {ψ y i} (S:MM.IsState ψ) (h:Ok y i) (a:∀ᵐ x,0<‖y x‖):LI (fun x=>1/‖y x‖^2*ψ x^2) (4*DD ψ i) := by
 have b (e:ℝ) (p:0<e):LI (fun x=>1/(‖y x‖^2+e)*ψ x^2) (4*DD ψ i) := by
  have c:ContDiff ℝ 1 fun x=>(‖y x‖^2+e)⁻¹ := ((h.1.norm_sq ℝ).add contDiff_const).inv fun x=>by positivity
  have l:=(LI.sum univ fun k _=>fld S ((contDiff_euclidean.1 h.1 k).mul c) (h.dv (u:=fun s=>(s+e)⁻¹) (w:=fun s=> -1/(s+e)^2) (fun s _=>((hasDerivAt_id' s).add_const e).inv (by positivity)) k) two_pos).mul 2 (by norm_num)
  --> l : LI (fun x => 2 * ∑ i, ((‖y x‖ ^ 2 + e)⁻¹ + 2 * (y x).ofLp i ^ 2 * (-1 / (‖y x‖ ^ 2 + e) ^ 2) - ((y x).ofLp i * (‖y x‖ ^ 2 + e)⁻¹) ^ 2 / 2) * ψ x ^ 2) (2 * ∑ i_1, 2 * ∫ (x : Cf), (fderiv ℝ ψ x) (ee i i_1) ^ 2)
  have j:=ci2 S c.continuous
  --> j : Integrable (fun x => (‖y x‖ ^ 2 + e)⁻¹ * ψ x ^ 2) volume
  simp only [one_div]
  --> ⊢ LI (fun x => (‖y x‖ ^ 2 + e)⁻¹ * ψ x ^ 2) (4 * DD ψ i)
  refine ⟨j,(integral_mono j l.1 fun x=>?_).trans (l.2.trans (by rw [←mul_sum,DD];/-> ⊢ 2 * (2 * ∑ i_1, ∫ (x : Cf), (fderiv ℝ ψ x) (ee i i_1) ^ 2) ≤ 4 * ∑ k, ∫ (x : Cf), (fderiv ℝ ψ x) (ee i k) ^ 2 -/ linarith))⟩
  --> x : Cf
  --> ⊢ (‖y x‖ ^ 2 + e)⁻¹ * ψ x ^ 2 ≤ 2 * ∑ i, ((‖y x‖ ^ 2 + e)⁻¹ + 2 * (y x).ofLp i ^ 2 * (-1 / (‖y x‖ ^ 2 + e) ^ 2) - ((y x).ofLp i * (‖y x‖ ^ 2 + e)⁻¹) ^ 2 / 2) * ψ x ^ 2
  simp only [←sum_mul,sum_sub_distrib,sdv,←sum_div,mul_pow,←ns]
  --> ⊢ (‖y x‖ ^ 2 + e)⁻¹ * ψ x ^ 2 ≤ 2 * ((3 * (‖y x‖ ^ 2 + e)⁻¹ + 2 * ‖y x‖ ^ 2 * (-1 / (‖y x‖ ^ 2 + e) ^ 2) - ‖y x‖ ^ 2 * (‖y x‖ ^ 2 + e)⁻¹ ^ 2 / 2) * ψ x ^ 2)
  rw [←mul_assoc];apply mul_le_mul_of_nonneg_right _ (sq_nonneg _)
  --> ⊢ (‖y x‖ ^ 2 + e)⁻¹ ≤ 2 * …
  field_simp;/-> ⊢ ‖y x‖ ^ 2 + e ≤ 2 * ((‖y x‖ ^ 2 + e) * 3 + -(‖y x‖ ^ 2 * 2)) - ‖y x‖ ^ 2 -/ nlinarith
 refine fatou (fun n:ℕ=>b (1/(n+1)) (by positivity)) (fun _ _=>by positivity) (fun _=>by positivity) (a.mono fun x p=>?_)
 --> x : Cf;  p : 0 < ‖y x‖
 --> ⊢ Tendsto (fun x_1 => 1 / (‖y x‖ ^ 2 + 1 / (↑x_1 + 1)) * ψ x ^ 2) atTop (𝓝 (1 / ‖y x‖ ^ 2 * ψ x ^ 2))
 refine (tendsto_const_nhds.div ?_ (by positivity)).mul_const _
 --> ⊢ Tendsto (fun x_1 => ‖y x‖ ^ 2 + 1 / (↑x_1 + 1)) atTop (𝓝 (‖y x‖ ^ 2))
 simpa using tendsto_one_div_add_atTop_nhds_zero_nat.const_add (‖y x‖^2)
lemma cint {ψ y i} (S:MM.IsState ψ) (h:Ok y i) (a:∀ᵐ x,0<‖y x‖) (z:ℝ):Integrable fun x=>z/‖y x‖*ψ x^2 := by
 have c:=h.1.continuous
 --> c : Continuous y
 have d:=S.1.continuous
 --> d : Continuous ψ
 have:Integrable fun x=>1/‖y x‖*ψ x^2 := ((hardy S h a).1.fun_add (ci2 S (continuous_const (y:=1)))).mono' (Measurable.aestronglyMeasurable (by fun_prop)) (.of_forall fun x=>by
  --> x : Cf  ⊢ ‖1 / ‖y x‖ * ψ x ^ 2‖ ≤ 1 / ‖y x‖ ^ 2 * ψ x ^ 2 + 1 * ψ x ^ 2
  rw [Real.norm_of_nonneg (by positivity),←add_mul,←one_div_pow];gcongr;/-> ⊢ 1 / ‖y x‖ ≤ (1 / ‖y x‖) ^ 2 + 1 -/ nlinarith [sq_nonneg (1/‖y x‖-1/2)])
 exact (this.const_mul z).congr (.of_forall fun x=>by ring)
def RR (A) := pt (nu A)
lemma rd (A B):√(nd A B)=‖RR A-RR B‖ := by rw [nd,←ptd,Real.sqrt_sq (norm_nonneg _)];/-> ⊢ ‖pt (nu A) - pt (nu B)‖ = ‖RR A - RR B‖ -/ rfl
lemma nuc:nuclei=[0,1,2,3,4,5,6].map fun A=>(ZZ A,RR A) := by
 simp only [nuclei,List.map,List.cons.injEq,Prod.mk.injEq]
 --> ⊢ (5 = ZZ 0 ∧ !₂[0, 0, 1.522] = RR 0) ∧ (1 = ZZ 1 ∧ !₂[1.88, 0, -0.104] = RR 1) ∧ (1 = ZZ 2 ∧ !₂[0, 1.883, 2.697] = RR 2) ∧ (1 = ZZ 3 ∧ !₂[0, -1.883, 2.697] = RR 3) ∧ (4 = ZZ 4 ∧ !₂[0, 0, -2.073] = RR 4) ∧ (1 = ZZ 5 ∧ !₂[0, 0, -4.506] = RR 5) ∧ (1 = ZZ 6 ∧ !₂[-1.88, 0, -0.104] = RR 6) ∧ True
 repeat' apply And.intro
 --> ⊢ 5 = ZZ 0
 all_goals first | (ext k;fin_cases k <;> simp [RR,pt,nu]) | simp [ZZ]
def PP (f:Fin 14 → Fin 14→ℝ) := ∑i,∑j,if i=j then 0 else f i j
lemma pp (f):PP f=∑i,∑j,f i j-∑i,f i i := by
 have this (i j):(if i=j then 0 else f i j)=f i j-if i=j then f i j else 0 := by split_ifs <;> simp
 simp [PP,this]
lemma ppm {f g} (h:∀i j,i≠j → f i j ≤ g i j):PP f ≤ PP g := sum_le_sum fun i _=>sum_le_sum fun j _=>by
 --> ⊢ (if i = j then 0 else f i j) ≤ if i = j then 0 else g i j
 split_ifs with e;/-> e : i = j  ⊢ 0 ≤ 0 -/ exacts [le_rfl,h i j e]
lemma s14 (c:ℝ):∑_i:Fin 14,c=14*c := by simp
lemma pg (f) (x:Cf):∑m∈range (ln f),co f m*PP (fun i j=>ga (ex f m) (x j) (x i))=PP (fun i j=>GG f (‖x i-x j‖^2)) := by
 simp only [PP,mul_sum];rw [sum_comm];sc;rw [sum_comm];sc;/-> x✝³ : Fin 14;  x✝² : x✝³ ∈ univ;  x✝¹ : Fin 14;  x✝ : x✝¹ ∈ univ  ⊢ (∑ x_1 ∈ range (ln f), co f x_1 * if x✝³ = x✝¹ then 0 else ga (ex f x_1) (x x✝¹) (x x✝³)) = if x✝³ = x✝¹ then 0 else GG f (‖x x✝³ - x x✝¹‖ ^ 2) -/ split_ifs <;> simp [GG,ga]
lemma pot (x:Cf):MM.potential x=PP (fun i j=>1/‖x i-x j‖)/2-∑i,∑A∈range 7,ZZ A/‖x i-RR A‖+NR := by
 have a:nuclearRepulsion nuclei=NR := by simp [nuc,nuclearRepulsion,NR,rd,sum_range_succ,add_assoc]
 have b (i):(nuclei.map fun n=>n.1/‖x i-n.2‖).sum=∑A∈range 7,ZZ A/‖x i-RR A‖ := by simp [nuc,sum_range_succ,add_assoc]
 have c (i j):(if i=j then 0 else 1/‖x i-x j‖)=(if j∈Iio i then 1/‖x i-x j‖ else 0)+(if i∈Iio j then 1/‖x j-x i‖ else 0) := by
  rw [norm_sub_rev (x j)];simp only [mem_Iio];/-> ⊢ … = (if j < i then 1 / ‖x i - x j‖ else 0) + if i < j then 1 / ‖x i - x j‖ else 0 -/ split_ifs <;> first | omega | simp
 simp only [MM,molecule,coulomb,a,b,sum_sub_distrib,PP,c,sum_add_distrib]
 --> ⊢ ∑ x_1, ∑ j < x_1, 1 / ‖x x_1 - x j‖ - ∑ x_1, ∑ A ∈ range 7, ZZ A / ‖x x_1 - RR A‖ + NR = ((∑ x_1, ∑ x_2, if x_2 ∈ Iio x_1 then 1 / ‖x x_1 - x x_2‖ else 0) + ∑ x_1, ∑ x_2, if x_1 ∈ Iio x_2 then 1 / ‖x x_2 - x x_1‖ else 0) / 2 - ∑ x_1, ∑ A ∈ range 7, ZZ A / ‖x x_1 - RR A‖ + NR
 rw [sum_comm (f:=fun i j=>if i∈Iio j then 1/‖x j-x i‖ else 0)]
 --> ⊢ … = (… + ∑ y, ∑ x_1, if x_1 ∈ Iio y then 1 / ‖x y - x x_1‖ else 0) / 2 - … + NR
 simp only [sum_ite_mem,univ_inter];/-> ⊢ … = (∑ x_1, ∑ j < x_1, 1 / ‖x x_1 - x j‖ + ∑ x_1, ∑ j < x_1, 1 / ‖x x_1 - x j‖) / 2 - … + NR -/ ring
lemma good:∀ᵐ x:Cf,(∀i A,0<‖x i-RR A‖) ∧ ∀i j,i≠j → 0<‖x i-x j‖ := by
 simp only [eventually_and,ae_all_iff];/-> ⊢ (∀ (i : Fin 14) (i_1 : ℕ), ∀ᵐ (a : Cf), 0 < ‖a i - RR i_1‖) ∧ ∀ (i i_1 : Fin 14), i ≠ i_1 → ∀ᵐ (a : Cf), 0 < ‖a i - a i_1‖ -/ exact ⟨fun _ _=>ae1 _ _,fun _ _=>ae2⟩
lemma one {ψ} (S:MM.IsState ψ):HI (fun x=>ψ x^2) 1 := ⟨integrable_of_integral_eq_one S.2.2.2,S.2.2.2⟩
lemma en {ψ} (S:MM.IsState ψ):HI (fun x=>MM.potential x*ψ x^2) (MM.energy ψ-(∑i,DD ψ i)/2) := by
 have a:Integrable fun x=>MM.potential x*ψ x^2 := by
  simp only [pot,add_mul,sub_mul,div_mul_eq_mul_div _ (2:ℝ),PP,sum_mul]
  --> ⊢ Integrable (fun x => (∑ x_1, ∑ i, (if x_1 = i then 0 else 1 / ‖x x_1 - x i‖) * ψ x ^ 2) / 2 - ∑ x_1, ∑ i ∈ range 7, ZZ i / ‖x x_1 - RR i‖ * ψ x ^ 2 + NR * ψ x ^ 2) volume
  refine (Integrable.sub (Integrable.div_const ?_ 2) ?_).add ((one S).mul _).1 <;> refine integrable_finset_sum _ fun i _=>integrable_finset_sum _ fun j _=>?_
  --> i : Fin 14;  x✝¹ : i ∈ univ;  j : Fin 14;  x✝ : j ∈ univ
  --> ⊢ Integrable (fun x => (if i = j then 0 else 1 / ‖x i - x j‖) * ψ x ^ 2) volume
  · by_cases h:i=j
    --> h : i = j
    · simp [h]
    --> h : ¬i = j
    · simpa only [if_neg h] using cint S (ok2 h) (ae2 h) 1
  --> i : Fin 14;  x✝¹ : i ∈ univ;  j : ℕ;  x✝ : j ∈ range 7
  --> ⊢ Integrable (fun x => ZZ j / ‖x i - RR j‖ * ψ x ^ 2) volume
  · exact cint S (ok1 _ _) (ae1 _ _) _
 have k:HI (kinetic MM.mass ψ) ((∑i,DD ψ i)/2) := ((HI.sum univ fun i _=>HI.sum univ fun k _=>⟨di S (ee i k),rfl⟩).mul (1/2)).cg (fun x=>by simp only [kinetic,MM,molecule,←sum_div,ee];ring) (by unfold DD;/-> ⊢ 1 / 2 * ∑ i, ∑ i_1, ∫ (x : Cf), (fderiv ℝ ψ x) (ee i i_1) ^ 2 = (∑ i, ∑ k, ∫ (x : Cf), (fderiv ℝ ψ x) (ee i k) ^ 2) / 2 -/ ring)
 exact ⟨a,by rw [Particles.energy,integral_add k.1 a,k.2];/-> ⊢ ∫ (x : Fin 14 → Space), (fun x => MM.potential x * ψ x ^ 2) x = ((∑ i, DD ψ i) / 2 + ∫ (a : Fin 14 → Space), MM.potential a * ψ a ^ 2) - (∑ i, DD ψ i) / 2 -/ ring⟩
lemma ons (H:Facts) (x:Cf) (m) (hm:m<ln 0):2*∑i,∑A∈range 7,GG (10+7*m+A) (‖x i-RR A‖^2) ≤ PP (fun i j=>ga (ex 0 m) (x j) (x i))+2*(7+vol (4*ex 0 m)*hh m/2) := by
 have p:=H.2.1 0 (by omega) m hm
 --> p : 0 < ex 0 m
 have q (A) (hA:A∈range 7) (n) (hn:n∈range (ln (10+7*m+A))):0<hb m A n ∧ 2*ex 0 m*hb m A n/(2*ex 0 m+hb m A n)=ex (10+7*m+A) n := by
  rw [mem_range] at hA hn
  --> hA : A < 7;  hn : n < ln (10 + 7 * m + A)
  have a:=H.2.1 _ (by omega) n hn
  --> a : 0 < ex (10 + 7 * m + A) n
  have b:=sub_pos.2 (H.2.2.2.2.2.2.1 m hm A hA n hn)
  --> b : 0 < 2 * ex 0 m - ex (10 + 7 * m + A) n
  unfold hb;refine ⟨by positivity,?_⟩
  --> ⊢ 2 * ex 0 m * (2 * ex 0 m * ex (10 + 7 * m + A) n / (2 * ex 0 m - ex (10 + 7 * m + A) n)) / (2 * ex 0 m + 2 * ex 0 m * ex (10 + 7 * m + A) n / (2 * ex 0 m - ex (10 + 7 * m + A) n)) = ex (10 + 7 * m + A) n
  rw [div_eq_iff (by positivity)];generalize ex (10+7*m+A) n=e at *;field_simp;/-> e : ℝ;  a : 0 < e;  b : 0 < 2 * ex 0 m - e  ⊢ 2 * ex 0 m = 2 * ex 0 m - e + e -/ ring
 let h (z):=∑A∈range 7,∑n∈range (ln (10+7*m+A)),hc m A n*ga (hb m A n) (RR A) z
 have u {a:ℝ} (p:0<a) (y):HI (fun z=>ga a y z*h z) (∑A∈range 7,∑n∈range (ln (10+7*m+A)),hc m A n*ov a (hb m A n) (‖y-RR A‖^2)) :=
  (HI.sum _ fun A a=>HI.sum _ fun n b=>(gg p (q A a n b).1 y (RR A)).mul (hc m A n)).cg (fun z=>by simp only [h,mul_sum];sc;ring) rfl
 have a:HI (fun z=>h z*h z) (hh m) := (HI.sum _ fun A a=>HI.sum _ fun n b=>(u (q A a n b).1 (RR A)).mul (hc m A n)).cg (fun z=>by simp only [←mul_assoc,←sum_mul];rfl) (by simp only [RR,ptd];/-> ⊢ ∑ x ∈ range 7, ∑ x_1 ∈ range (ln (10 + 7 * m + x)), hc m x x_1 * ∑ x_2 ∈ range 7, ∑ x_3 ∈ range (ln (10 + 7 * m + x_2)), hc m x_2 x_3 * ov (hb m x x_1) (hb m x_2 x_3) (∑ k ∈ range 3, (nu x k - nu x_2 k) ^ 2) = hh m -/ rfl)
 have b (y):HI (fun z=>ga (2*ex 0 m) y z*h z) (∑A∈range 7,GG (10+7*m+A) (‖y-RR A‖^2)) := (u (by positivity) y).cg (fun _=>rfl) (sum_congr rfl fun A a=>sum_congr rfl fun n b=>by
  --> y : Space;  A : ℕ;  a : A ∈ range 7;  n : ℕ;  b : n ∈ range (ln (10 + 7 * m + A))
  --> ⊢ hc m A n * ov (2 * ex 0 m) (hb m A n) (‖y - RR A‖ ^ 2) = co (10 + 7 * m + A) n * Real.exp (-ex (10 + 7 * m + A) n * ‖y - RR A‖ ^ 2)
  obtain ⟨c,d⟩:=q A a n b
  --> c : 0 < hb m A n;  d : 2 * ex 0 m * hb m A n / (2 * ex 0 m + hb m A n) = ex (10 + 7 * m + A) n
  rw [ov,d,hc,←mul_assoc,div_mul_cancel₀ _ (vp (by positivity)).ne'])
 have v:=vp (a:=4*ex 0 m) (by positivity)
 --> v : 0 < vol (4 * ex 0 m)
 have c:=((HI.sum univ fun i _=>HI.sum univ fun j _=>g2 p (x i) (x j)).sub ((HI.sum univ fun i _=>b (x i)).mul (2*vol (4*ex 0 m)))).add (a.mul (vol (4*ex 0 m)^2))
 --> c : HI (fun x_1 => ∑ i, ∑ i_1, ga (2 * ex 0 m) (x i) x_1 * ga (2 * ex 0 m) (x i_1) x_1 - 2 * vol (4 * ex 0 m) * ∑ i, ga (2 * ex 0 m) (x i) x_1 * h x_1 + vol (4 * ex 0 m) ^ 2 * (h x_1 * h x_1)) (∑ i, ∑ i_1, vol (4 * ex 0 m) * ga (ex 0 m) (x i_1) (x i) - 2 * vol (4 * ex 0 m) * ∑ i, ∑ A ∈ range 7, GG (10 + 7 * m + A) (‖x i - RR A‖ ^ 2) + vol (4 * ex 0 m) ^ 2 * hh m)
 simp only [←mul_sum,←sum_mul] at c
 --> c : HI (fun x_1 => (∑ i, ga (2 * ex 0 m) (x i) x_1) * ∑ i, ga (2 * ex 0 m) (x i) x_1 - 2 * vol (4 * ex 0 m) * ((∑ i, ga (2 * ex 0 m) (x i) x_1) * h x_1) + …) (vol (4 * ex 0 m) * ∑ i, ∑ i_1, ga (ex 0 m) (x i_1) (x i) - … + vol (4 * ex 0 m) ^ 2 * hh m)
 have d:=le_of_le_of_eq (integral_nonneg fun z=>by dsimp;nlinarith [sq_nonneg (∑i,ga (2*ex 0 m) (x i) z-vol (4*ex 0 m)*h z)]) c.2
 --> d : 0 ≤ vol (4 * ex 0 m) * ∑ i, ∑ i_1, ga (ex 0 m) (x i_1) (x i) - 2 * vol (4 * ex 0 m) * ∑ i, ∑ A ∈ range 7, GG (10 + 7 * m + A) (‖x i - RR A‖ ^ 2) + vol (4 * ex 0 m) ^ 2 * hh m
 rw [pp,show ∑i,ga (ex 0 m) (x i) (x i)=14 by simp [ga]]
 --> ⊢ … ≤ ∑ i, ∑ j, ga (ex 0 m) (x j) (x i) - 14 + …
 apply le_of_mul_le_mul_left _ v;/-> ⊢ vol (4 * ex 0 m) * (2 * …) ≤ vol (4 * ex 0 m) * (… + …) -/ linarith
def FF (y:Space) (k:Fin 3) := ∑A∈range 7,(y-RR A) k*GG (3+A) (‖y-RR A‖^2)
def FD (y:Space) (k:Fin 3) := ∑A∈range 7,(GG (3+A) (‖y-RR A‖^2)+2*(y-RR A) k^2*G1 (3+A) (‖y-RR A‖^2))
lemma loc (H:Facts) (y) (p:∀A,0<‖y-RR A‖):∑A∈range 7,ZZ A/‖y-RR A‖ ≤ ∑A∈range 7,mu A+0.0001*∑A∈range 7,1/‖y-RR A‖^2+0.5*∑k,(FD y k-FF y k^2/0.994)+∑m∈range (ln 0),co 0 m*∑A∈range 7,GG (10+7*m+A) (‖y-RR A‖^2) := by
 have t:∑A∈range 7,th A ‖y-RR A‖ ≤ 0.994 := by
  have c:((range 7).filter fun A=>‖y-RR A‖<rad A).card ≤ 1 := card_le_one.2 fun A a B b=>by
   --> A : ℕ;  a : A ∈ {A ∈ range 7 | ‖y - RR A‖ < rad A};  B : ℕ
   --> b : B ∈ {A ∈ range 7 | ‖y - RR A‖ < rad A}  ⊢ A = B
   simp only [mem_filter,mem_range] at a b
   --> a : A < 7 ∧ ‖y - RR A‖ < rad A;  b : B < 7 ∧ ‖y - RR B‖ < rad B
   refine (H.2.2.2.2.2.2.2.1 A a.1 B b.1).resolve_right ?_
   --> ⊢ ¬rad A + rad B < √(nd A B)
   have:=dist_triangle_left (RR A) (RR B) y
   --> this : dist (RR A) (RR B) ≤ dist y (RR A) + dist y (RR B)
   simp only [dist_eq_norm] at this
   --> this : ‖RR A - RR B‖ ≤ ‖y - RR A‖ + ‖y - RR B‖
   rw [rd];/-> ⊢ ¬rad A + rad B < ‖RR A - RR B‖ -/ linarith [a.2,b.2]
  have e (A r):th A r=0.001+0.987*if r<rad A then 1 else 0 := by unfold th;/-> ⊢ (if r < rad A then 0.988 else 1e-3) = 1e-3 + 0.987 * if r < rad A then 1 else 0 -/ split_ifs <;> norm_num
  simp only [e,sum_add_distrib,←mul_sum,sum_boole]
  --> ⊢ ∑ x ∈ range 7, 1e-3 + 0.987 * ↑(#({x ∈ range 7 | ‖y - RR x‖ < rad x})) ≤ 0.994
  have:=(Nat.cast_le (α:=ℝ)).2 c
  --> this : ↑(#({A ∈ range 7 | ‖y - RR A‖ < rad A})) ≤ ↑1
  simp only [sum_const,card_range,nsmul_eq_mul];push_cast at *;/-> this : ↑(#({A ∈ range 7 | ‖y - RR A‖ < rad A})) ≤ 1  ⊢ 7 * 1e-3 + 0.987 * ↑(#({x ∈ range 7 | ‖y - RR x‖ < rad x})) ≤ 0.994 -/ linarith
 have c (k):FF y k^2/0.994 ≤ ∑A∈range 7,((y-RR A) k*GG (3+A) (‖y-RR A‖^2))^2/th A ‖y-RR A‖ :=
  (div_le_div_of_nonneg_left (sq_nonneg _) (sum_pos (fun _ _=>thp _ _) (by simp)) t).trans (sq_sum_div_le_sum_sq_div _ _ fun _ _=>thp _ _)
 have d:=(sum_le_sum fun k (_:k∈univ)=>c k).trans_eq sum_comm
 --> d : ∑ i, FF y i ^ 2 / 0.994 ≤ ∑ y_1 ∈ range 7, ∑ x, ((y - RR y_1).ofLp x * GG (3 + y_1) (‖y - RR y_1‖ ^ 2)) ^ 2 / th y_1 ‖y - RR y_1‖
 simp only [←sum_div,mul_pow,←sum_mul,←ns] at d
 --> d : (∑ i, FF y i ^ 2) / 0.994 ≤ ∑ x ∈ range 7, ‖y - RR x‖ ^ 2 * GG (3 + x) (‖y - RR x‖ ^ 2) ^ 2 / th x ‖y - RR x‖
 have e:∑k,FD y k=_ := sum_comm
 --> e : ∑ k, FD y k = ∑ y_1 ∈ range 7, ∑ x, (GG (3 + y_1) (‖y - RR y_1‖ ^ 2) + 2 * (y - RR y_1).ofLp x ^ 2 * G1 (3 + y_1) (‖y - RR y_1‖ ^ 2))
 simp only [sdv] at e
 --> e : ∑ k, FD y k = ∑ x ∈ range 7, (3 * GG (3 + x) (‖y - RR x‖ ^ 2) + 2 * ‖y - RR x‖ ^ 2 * G1 (3 + x) (‖y - RR x‖ ^ 2))
 have f:=sum_le_sum fun A a=>radial H (p A) A (mem_range.1 a)
 --> f : ∑ i ∈ range 7, (ZZ i / ‖y - RR i‖ + ‖y - RR i‖ ^ 2 * GG (3 + i) (‖y - RR i‖ ^ 2) ^ 2 / th i ‖y - RR i‖ / 2) ≤ ∑ i ∈ range 7, (mu i + 1e-4 * (1 / ‖y - RR i‖ ^ 2) + (3 * GG (3 + i) (‖y - RR i‖ ^ 2) + 2 * ‖y - RR i‖ ^ 2 * G1 (3 + i) (‖y - RR i‖ ^ 2)) / 2 + ∑ m ∈ range (ln 0), co 0 m * GG (10 + 7 * m + i) (‖y - RR i‖ ^ 2))
 rw [sum_add_distrib,sum_add_distrib,sum_add_distrib,sum_add_distrib,sum_comm] at f
 --> f : ∑ x ∈ range 7, ZZ x / ‖y - RR x‖ + ∑ x ∈ range 7, ‖y - RR x‖ ^ 2 * GG (3 + x) (‖y - RR x‖ ^ 2) ^ 2 / th x ‖y - RR x‖ / 2 ≤ ∑ x ∈ range 7, mu x + ∑ x ∈ range 7, 1e-4 * (1 / ‖y - RR x‖ ^ 2) + ∑ x ∈ range 7, (3 * GG (3 + x) (‖y - RR x‖ ^ 2) + 2 * ‖y - RR x‖ ^ 2 * G1 (3 + x) (‖y - RR x‖ ^ 2)) / 2 + ∑ y_1 ∈ range (ln 0), ∑ x ∈ range 7, co 0 y_1 * GG (10 + 7 * y_1 + x) (‖y - RR x‖ ^ 2)
 simp only [←sum_div,←mul_sum,sum_sub_distrib] at f ⊢
 --> f : ∑ x ∈ range 7, ZZ x / ‖y - RR x‖ + (∑ i ∈ range 7, ‖y - RR i‖ ^ 2 * GG (3 + i) (‖y - RR i‖ ^ 2) ^ 2 / th i ‖y - RR i‖) / 2 ≤ ∑ x ∈ range 7, mu x + 1e-4 * ∑ i ∈ range 7, 1 / ‖y - RR i‖ ^ 2 + (∑ i ∈ range 7, (3 * GG (3 + i) (‖y - RR i‖ ^ 2) + 2 * ‖y - RR i‖ ^ 2 * G1 (3 + i) (‖y - RR i‖ ^ 2))) / 2 + ∑ x ∈ range (ln 0), co 0 x * ∑ i ∈ range 7, GG (10 + 7 * x + i) (‖y - RR i‖ ^ 2)
 --> ⊢ ∑ A ∈ range 7, ZZ A / ‖y - RR A‖ ≤ … + 0.5 * (∑ x, FD y x - (∑ i, FF y i ^ 2) / 0.994) + …
 norm_num only at *
 --> t : ∑ A ∈ range 7, th A ‖y - RR A‖ ≤ 497 / 500;  c : ∀ (k : Fin 3), FF y k ^ 2 / (497 / 500) ≤ …
 --> d : (∑ i, FF y i ^ 2) / (497 / 500) ≤ …
 --> f : … ≤ ∑ x ∈ range 7, mu x + 1 / 10000 * ∑ i ∈ range 7, 1 / ‖y - RR i‖ ^ 2 + … + …
 --> ⊢ ∑ A ∈ range 7, ZZ A / ‖y - RR A‖ ≤ ∑ A ∈ range 7, mu A + 1 / 10000 * ∑ A ∈ range 7, 1 / ‖y - RR A‖ ^ 2 + 1 / 2 * (∑ x, FD y x - (∑ i, FF y i ^ 2) / (497 / 500)) + …
 linarith
lemma rep (H:Facts) (x:Cf) (p:∀i j,i≠j → 0<‖x i-x j‖):∑i,∑m∈range (ln 0),co 0 m*∑A∈range 7,GG (10+7*m+A) (‖x i-RR A‖^2) ≤ PP (fun i j=>1/‖x i-x j‖)/2+0.0091+∑m∈range (ln 0),co 0 m*(7+vol (4*ex 0 m)*hh m/2) := by
 have a:=sum_le_sum fun m h=>mul_le_mul_of_nonneg_left (ons H x m (mem_range.1 h)) (H.2.2.2.2.2.1 m (mem_range.1 h)).le
 --> a : ∑ i ∈ range (ln 0), co 0 i * (2 * ∑ i_1, ∑ A ∈ range 7, GG (10 + 7 * i + A) (‖x i_1 - RR A‖ ^ 2)) ≤ ∑ i ∈ range (ln 0), co 0 i * ((PP fun i_1 j => ga (ex 0 i) (x j) (x i_1)) + 2 * (7 + vol (4 * ex 0 i) * hh i / 2))
 simp only [mul_add _ (PP _),sum_add_distrib,mul_left_comm _ (2:ℝ),←mul_sum,pg] at a
 --> a : 2 * ∑ i ∈ range (ln 0), co 0 i * … ≤ (PP fun i j => GG 0 (‖x i - x j‖ ^ 2)) + 2 * ∑ i ∈ range (ln 0), co 0 i * (7 + vol (4 * ex 0 i) * hh i / 2)
 have b:=ppm fun i j h=>below H (p i j h) 0 (by omega)
 --> b : (PP fun i j => GG 0 (‖x i - x j‖ ^ 2)) ≤ PP fun i j => 1 / ‖x i - x j‖ + 1e-4
 rw [sum_comm]
 --> ⊢ ∑ y ∈ range (ln 0), ∑ x_1, co 0 y * ∑ A ∈ range 7, GG (10 + 7 * y + A) (‖x x_1 - RR A‖ ^ 2) ≤ …
 simp only [pp,←mul_sum,sum_add_distrib,s14] at a b ⊢
 --> a : … ≤ ∑ i, ∑ j, GG 0 (‖x i - x j‖ ^ 2) - ∑ i, GG 0 (‖x i - x i‖ ^ 2) + …
 --> b : ∑ i, ∑ j, GG 0 (‖x i - x j‖ ^ 2) - ∑ i, GG 0 (‖x i - x i‖ ^ 2) ≤ ∑ x_1, ∑ x_2, 1 / ‖x x_1 - x x_2‖ + 14 * (14 * 1e-4) - (∑ x_1, 1 / ‖x x_1 - x x_1‖ + 14 * 1e-4)
 --> ⊢ ∑ x_1 ∈ range (ln 0), co 0 x_1 * ∑ i, ∑ A ∈ range 7, GG (10 + 7 * x_1 + A) (‖x i - RR A‖ ^ 2) ≤ (∑ i, ∑ j, 1 / ‖x i - x j‖ - ∑ i, 1 / ‖x i - x i‖) / 2 + 91e-4 + …
 linarith
lemma lower (H:Facts) {ψ} (S:MM.IsState ψ):LO ≤ MM.energy ψ := by
 have a (i k):=fld S (F:=fun x=>FF (x i) k) (G:=fun x=>FD (x i) k) (v:=ee i k)
  (ContDiff.sum fun A _=>(contDiff_euclidean.1 (ok1 i _).1 k).mul (ContDiff.sum fun n _=>contDiff_const.mul (contDiff_const.mul ((ok1 i _).1.norm_sq ℝ)).exp))
  (fun x=>HasDerivAt.fun_sum fun A _=>(ok1 i (RR A)).dv (u:=GG (3+A)) (w:=G1 (3+A)) (fun s _=>HasDerivAt.fun_sum fun n _=>(hasDerivAt_const_mul _).exp.const_mul _) k x) (t:=0.994) (by norm_num)
 --> a : ∀ (i : Fin 14) (k : Fin 3), LI (fun x => (FD (x i) k - FF (x i) k ^ 2 / 0.994) * ψ x ^ 2) (0.994 * ∫ (x : Cf), (fderiv ℝ ψ x) (ee i k) ^ 2)
 have b:=((LI.sum univ fun i _=>LI.sum univ fun k _=>a i k).mul 0.5 (by norm_num)).add ((LI.sum univ fun i _=>LI.sum (range 7) fun A _=>hardy S (ok1 i (RR A)) (ae1 _ _)).mul 0.0001 (by norm_num))
 --> b : LI (fun x => 0.5 * ∑ i, ∑ i_1, (FD (x i) i_1 - FF (x i) i_1 ^ 2 / 0.994) * ψ x ^ 2 + 1e-4 * ∑ i, ∑ i_1 ∈ range 7, 1 / ‖x i - RR i_1‖ ^ 2 * ψ x ^ 2) ((0.5 * ∑ i, ∑ i_1, 0.994 * ∫ (x : Cf), (fderiv ℝ ψ x) (ee i i_1) ^ 2) + 1e-4 * ∑ i, ∑ i_1 ∈ range 7, 4 * DD ψ i)
 have c:=((one S).mul LO).sub (en S)
 --> c : HI (fun x => LO * ψ x ^ 2 - MM.potential x * ψ x ^ 2) (LO * 1 - (MM.energy ψ - (∑ i, DD ψ i) / 2))
 have d:=(integral_mono_ae c.1 b.1 (good.mono fun x p=>by
  --> x : Cf;  p : (∀ (i : Fin 14) (A : ℕ), 0 < ‖x i - RR A‖) ∧ ∀ (i j : Fin 14), i ≠ j → 0 < ‖x i - x j‖
  --> ⊢ (fun x => LO * ψ x ^ 2 - MM.potential x * ψ x ^ 2) x ≤ (fun x => 0.5 * ∑ i, ∑ i_1, (FD (x i) i_1 - FF (x i) i_1 ^ 2 / 0.994) * ψ x ^ 2 + 1e-4 * ∑ i, ∑ i_1 ∈ range 7, 1 / ‖x i - RR i_1‖ ^ 2 * ψ x ^ 2) x
  have e:=sum_le_sum fun i (_:i∈univ)=>loc H (x i) (p.1 i)
  --> e : ∑ i, ∑ A ∈ range 7, ZZ A / ‖x i - RR A‖ ≤ ∑ i, (∑ A ∈ range 7, mu A + 1e-4 * ∑ A ∈ range 7, 1 / ‖x i - RR A‖ ^ 2 + 0.5 * ∑ k, (FD (x i) k - FF (x i) k ^ 2 / 0.994) + ∑ m ∈ range (ln 0), co 0 m * ∑ A ∈ range 7, GG (10 + 7 * m + A) (‖x i - RR A‖ ^ 2))
  simp only [sum_add_distrib,←mul_sum,s14] at e
  --> e : … ≤ 14 * ∑ A ∈ range 7, mu A + 1e-4 * ∑ i, ∑ A ∈ range 7, 1 / ‖x i - RR A‖ ^ 2 + 0.5 * ∑ i, … + ∑ x_1, ∑ m ∈ range (ln 0), co 0 m * ∑ A ∈ range 7, GG (10 + 7 * m + A) (‖x x_1 - RR A‖ ^ 2)
  have:=mul_le_mul_of_nonneg_right (add_le_add e (rep H x p.2)) (sq_nonneg (ψ x))
  simp only [←sum_mul,pot,LO];linarith)).trans b.2
 --> d : ∫ (x : Fin 14 → Space), LO * ψ x ^ 2 - MM.potential x * ψ x ^ 2 ≤ (0.5 * ∑ i, ∑ i_1, 0.994 * ∫ (x : Cf), (fderiv ℝ ψ x) (ee i i_1) ^ 2) + 1e-4 * ∑ i, ∑ i_1 ∈ range 7, 4 * DD ψ i
 rw [c.2] at d
 --> d : LO * 1 - (MM.energy ψ - (∑ i, DD ψ i) / 2) ≤ …
 have:0 ≤ ∑i,DD ψ i := by unfold DD;/-> ⊢ 0 ≤ ∑ i, ∑ k, ∫ (x : Cf), (fderiv ℝ ψ x) (ee i k) ^ 2 -/ positivity
 simp only [DD,←mul_sum,sum_const,card_range,nsmul_eq_mul] at d this
 --> this : 0 ≤ ∑ i, ∑ k, ∫ (x : Cf), (fderiv ℝ ψ x) (ee i k) ^ 2
 --> d : LO * 1 - (MM.energy ψ - (∑ i, ∑ k, ∫ (x : Cf), (fderiv ℝ ψ x) (ee i k) ^ 2) / 2) ≤ 0.5 * (0.994 * ∑ i, ∑ i_1, …) + 1e-4 * (4 * (↑7 * ∑ i, ∑ k, ∫ (x : Cf), (fderiv ℝ ψ x) (ee i k) ^ 2))
 push_cast at d;/-> d : … ≤ … + 1e-4 * (4 * (7 * …)) -/ linarith
def WW (x:Cf) := NR+0.1106-∑A∈range 7,ZZ A*∑i,GG 1 (‖x i-RR A‖^2)+PP (fun i j=>GG 2 (‖x i-x j‖^2))/2
lemma wc:Continuous WW := by unfold WW;simp only [pp,GG];/-> ⊢ Continuous fun x => NR + 0.1106 - ∑ A ∈ range 7, ZZ A * ∑ i, ∑ n ∈ range (ln 1), co 1 n * Real.exp (-ex 1 n * ‖x i - RR A‖ ^ 2) + (∑ i, ∑ j, ∑ n ∈ range (ln 2), co 2 n * Real.exp (-ex 2 n * ‖x i - x j‖ ^ 2) - ∑ i, ∑ n ∈ range (ln 2), co 2 n * Real.exp (-ex 2 n * ‖x i - x i‖ ^ 2)) / 2 -/ fun_prop
def QQ (ψ:Cf→ℝ) := 0.5028*∑i,DD ψ i+∫x,WW x*ψ x^2
lemma up1 (H:Facts) {ψ} (S:MM.IsState ψ):MM.energy ψ ≤ QQ ψ := by
 have a (i j):LI (fun x=>1/‖x i-x j‖^2*ψ x^2) (4*DD ψ i) := by
  by_cases h:i=j
  --> h : i = j
  · simp [h,LI,DD];/-> ⊢ 0 ≤ ∑ x, ∫ (x_1 : Cf), (fderiv ℝ ψ x_1) (ee j x) ^ 2 -/ positivity
  --> h : ¬i = j
  · exact hardy S (ok2 h) (ae2 h)
 have b:=(LI.sum univ fun i _=>LI.sum univ fun j _=>a i j).mul 0.00005 (by norm_num)
 --> b : LI (fun x => 5e-5 * ∑ i, ∑ i_1, 1 / ‖x i - x i_1‖ ^ 2 * ψ x ^ 2) (5e-5 * ∑ i, ∑ i_1, 4 * DD ψ i)
 have c:=(en S).sub ⟨ci2 S wc,rfl⟩
 --> c : HI (fun x => MM.potential x * ψ x ^ 2 - WW x * ψ x ^ 2) (MM.energy ψ - (∑ i, DD ψ i) / 2 - ∫ (x : Fin 14 → Space), WW x * ψ x ^ 2)
 have d:=(integral_mono_ae c.1 b.1 (good.mono fun x p=>by
  --> x : Cf;  p : (∀ (i : Fin 14) (A : ℕ), 0 < ‖x i - RR A‖) ∧ ∀ (i j : Fin 14), i ≠ j → 0 < ‖x i - x j‖
  --> ⊢ (fun x => MM.potential x * ψ x ^ 2 - WW x * ψ x ^ 2) x ≤ (fun x => 5e-5 * ∑ i, ∑ i_1, 1 / ‖x i - x i_1‖ ^ 2 * ψ x ^ 2) x
  simp only [←sum_mul,←sub_mul,←mul_assoc]
  --> ⊢ (MM.potential x - WW x) * ψ x ^ 2 ≤ (5e-5 * ∑ i, ∑ i_1, 1 / ‖x i - x i_1‖ ^ 2) * ψ x ^ 2
  apply mul_le_mul_of_nonneg_right _ (sq_nonneg _)
  --> ⊢ MM.potential x - WW x ≤ 5e-5 * ∑ i, ∑ i_1, 1 / ‖x i - x i_1‖ ^ 2
  have e:=ppm fun i j h=>above H (p.2 i j h)
  --> e : (PP fun i j => 1 / ‖x i - x j‖) ≤ PP fun i j => GG 2 (‖x i - x j‖ ^ 2) + 1e-4 * (1 / ‖x i - x j‖ ^ 2) + 1e-3
  have f:=sum_le_sum fun A (_:A∈range 7)=>sum_le_sum fun i (_:i∈univ)=>mul_le_mul_of_nonneg_left (below H (p.1 i A) 1 (by omega)) (zz A).1
  --> f : ∑ i ∈ range 7, ∑ i_1, ZZ i * GG 1 (‖x i_1 - RR i‖ ^ 2) ≤ ∑ i ∈ range 7, ∑ i_1, ZZ i * (1 / ‖x i_1 - RR i‖ + 1e-4)
  have z:∑A∈range 7,ZZ A=14 := by norm_num [sum_range_succ,ZZ]
  simp only [mul_add,mul_one_div,sum_add_distrib,s14,←mul_sum,←sum_mul,z] at f
  --> f : ∑ x_1 ∈ range 7, ZZ x_1 * ∑ i, GG 1 (‖x i - RR x_1‖ ^ 2) ≤ ∑ x_1 ∈ range 7, ∑ x_2, ZZ x_1 / ‖x x_2 - RR x_1‖ + 14 * (14 * 1e-4)
  rw [pot,sum_comm]
  --> ⊢ (PP fun i j => 1 / ‖x i - x j‖) / 2 - ∑ y ∈ range 7, ∑ x_1, ZZ y / ‖x x_1 - RR y‖ + NR - WW x ≤ …
  have y:∑i,1/‖x i-x i‖^2=0 := by simp
  simp only [WW,pp,sum_add_distrib,s14,←mul_sum,y] at e ⊢
  --> e : ∑ i, ∑ j, 1 / ‖x i - x j‖ - ∑ i, 1 / ‖x i - x i‖ ≤ ∑ x_1, ∑ x_2, GG 2 (‖x x_1 - x x_2‖ ^ 2) + 1e-4 * ∑ i, ∑ i_1, 1 / ‖x i - x i_1‖ ^ 2 + 14 * (14 * 1e-3) - (∑ x_1, GG 2 (‖x x_1 - x x_1‖ ^ 2) + 1e-4 * 0 + 14 * 1e-3)
  --> ⊢ (∑ i, ∑ j, 1 / ‖x i - x j‖ - ∑ i, 1 / ‖x i - x i‖) / 2 - … + NR - (NR + 0.1106 - ∑ A ∈ range 7, ZZ A * ∑ i, GG 1 (‖x i - RR A‖ ^ 2) + (∑ i, ∑ j, GG 2 (‖x i - x j‖ ^ 2) - ∑ i, GG 2 (‖x i - x i‖ ^ 2)) / 2) ≤ …
  linarith)).trans b.2
 --> d : ∫ (x : Fin 14 → Space), MM.potential x * ψ x ^ 2 - WW x * ψ x ^ 2 ≤ 5e-5 * ∑ i, ∑ i_1, 4 * DD ψ i
 rw [c.2] at d
 --> d : MM.energy ψ - (∑ i, DD ψ i) / 2 - ∫ (x : Fin 14 → Space), WW x * ψ x ^ 2 ≤ 5e-5 * ∑ i, ∑ i_1, 4 * DD ψ i
 simp only [s14,←mul_sum] at d
 --> d : MM.energy ψ - (∑ i, DD ψ i) / 2 - ∫ (x : Fin 14 → Space), WW x * ψ x ^ 2 ≤ 5e-5 * (4 * (14 * ∑ i, DD ψ i))
 unfold QQ;/-> ⊢ MM.energy ψ ≤ 0.5028 * ∑ i, DD ψ i + ∫ (x : Cf), WW x * ψ x ^ 2 -/ linarith
lemma up2 (H:Facts) {ψ:Cf→ℝ} (c:ContDiff ℝ (⊤:ℕ∞) ψ) (k:HasCompactSupport ψ) (p:Pauli 7 ψ) (n:0<∫x,ψ x^2):quantity ≤ (∫x,ψ x^2)⁻¹*QQ ψ := by
 obtain ⟨t,e⟩:∃t:ℝ,t^2=(∫x,ψ x^2)⁻¹ := ⟨_,Real.sq_sqrt (by positivity)⟩
 have S:MM.IsState fun x=>t*ψ x := ⟨contDiff_const.mul c,k.mul_left,fun i j a b x=>by simp [p i j a b x],by simp only [mul_pow,integral_const_mul,e,inv_mul_cancel₀ n.ne']⟩
 refine (csInf_le (s:=Set.image MM.energy {f|MM.IsState f}) ⟨LO,by rintro _ ⟨f,s,rfl⟩;exact lower H s⟩ (Set.mem_image_of_mem MM.energy S)).trans ((up1 H S).trans_eq ?_)
 --> ⊢ (QQ fun x => t * ψ x) = (∫ (x : Cf), ψ x ^ 2)⁻¹ * QQ ψ
 simp only [QQ,DD,fderiv_const_mul (c.differentiable (by simp) _),ContinuousLinearMap.smul_apply,smul_eq_mul,mul_pow,mul_left_comm (WW _),integral_const_mul,←mul_sum,e];/-> ⊢ 0.5028 * ((∫ (x : Cf), ψ x ^ 2)⁻¹ * ∑ i, ∑ i_1, ∫ (a : Cf), (fderiv ℝ ψ a) (ee i i_1) ^ 2) + (∫ (x : Cf), ψ x ^ 2)⁻¹ * ∫ (a : Cf), WW a * ψ a ^ 2 = (∫ (x : Cf), ψ x ^ 2)⁻¹ * ((0.5028 * ∑ i, ∑ k, ∫ (x : Cf), (fderiv ℝ ψ x) (ee i k) ^ 2) + ∫ (x : Cf), WW x * ψ x ^ 2) -/ ring
lemma up3 (H:Facts) {ψ:Cf→ℝ} (c:ContDiff ℝ (⊤:ℕ∞) ψ) (p:Pauli 7 ψ) (n:HI (fun x=>ψ x^2) 1) (w:Integrable fun x=>WW x*ψ x^2) (d:∀i k,Integrable fun x=>fderiv ℝ ψ x (ee i k)^2):quantity ≤ QQ ψ := by
 obtain ⟨b,bc,bk,b0,b1,bs⟩:∃b:Cf→ℝ,ContDiff ℝ (⊤:ℕ∞) b ∧ HasCompactSupport b ∧ b 0=1 ∧ (∀x,b x^2 ≤ 1) ∧ ∀(x:Cf) (σ:Equiv.Perm (Fin 14)),b (x∘σ)=b x := by
  let b:ContDiffBump (0:Space):=⟨1,2,one_pos,one_lt_two⟩
  refine ⟨fun x=>∏i,b (x i),contDiff_prod fun i _=>b.contDiff.comp (by fun_prop),?_,by simp [b.one_of_mem_closedBall (x:=0) (by simp [b])],fun x=>pow_le_one₀ (prod_nonneg fun _ _=>b.nonneg) (prod_le_one (fun _ _=>b.nonneg) fun _ _=>b.le_one),fun x σ=>Equiv.prod_comp σ fun i=>b (x i)⟩
  --> ⊢ HasCompactSupport fun x => ∏ i, ↑b (x i)
  refine HasCompactSupport.intro (isCompact_univ_pi fun _=>b.hasCompactSupport) fun x h=>?_
  --> x : Cf;  h : x ∉ Set.univ.pi fun x => tsupport ↑b  ⊢ ∏ i, ↑b (x i) = 0
  obtain ⟨i,h⟩:=not_forall.1 (mt Set.mem_univ_pi.2 h)
  --> i : Fin 14;  h : x i ∉ tsupport ↑b
  exact prod_eq_zero (mem_univ i) (image_eq_zero_of_notMem_tsupport h)
 have c0:=c.continuous
 --> c0 : Continuous ψ
 have c1:=bc.continuous
 --> c1 : Continuous b
 have c2:=c.continuous_fderiv (by simp)
 --> c2 : Continuous (fderiv ℝ ψ)
 have c3:=bc.continuous_fderiv (by simp)
 --> c3 : Continuous (fderiv ℝ b)
 let f (t:ℝ) (x):=b (t•x)*ψ x
 have A (W:Cf→ℝ) (cw:Continuous W) (w:Integrable fun x=>W x*ψ x^2):Tendsto (fun t=>∫x,W x*f t x^2) (𝓝 0) (𝓝 (∫x,W x*ψ x^2)) := by
  refine tendsto_integral_filter_of_dominated_convergence _ (.of_forall fun t=>Continuous.aestronglyMeasurable (by fun_prop)) (.of_forall fun t=>.of_forall fun x=>?_) w.norm (.of_forall fun x=>Continuous.tendsto' (by fun_prop) _ _ (by simp [f,b0]))
  --> t : ℝ;  x : Cf  ⊢ ‖W x * f t x ^ 2‖ ≤ ‖W x * ψ x ^ 2‖
  simp only [f,mul_pow,norm_mul,Real.norm_of_nonneg (sq_nonneg _)]
  --> ⊢ ‖W x‖ * (b (t • x) ^ 2 * ψ x ^ 2) ≤ ‖W x‖ * ψ x ^ 2
  exact mul_le_mul_of_nonneg_left (mul_le_of_le_one_left (sq_nonneg _) (b1 _)) (norm_nonneg _)
 have B (v) (d:Integrable fun x=>fderiv ℝ ψ x v^2):Tendsto (fun t=>∫x,fderiv ℝ (f t) x v^2) (𝓝 0) (𝓝 (∫x,fderiv ℝ ψ x v^2)) := by
  have e (t x):fderiv ℝ (f t) x v=b (t•x)*fderiv ℝ ψ x v+ψ x*(t*fderiv ℝ b (t•x) v) := by
   have:HasFDerivAt (f t) _ x:=((bc.differentiable (by simp) _).hasFDerivAt.comp x ((hasFDerivAt_id (𝕜:=ℝ) x).const_smul t)).mul (c.differentiable (by simp) x).hasFDerivAt
   --> this : HasFDerivAt (f t) ((b ∘ (t • id)) x • fderiv ℝ ψ x + ψ x • fderiv ℝ b ((t • id) x) ∘SL (t • ContinuousLinearMap.id ℝ Cf)) x
   rw [this.fderiv];/-> ⊢ ((b ∘ (t • id)) x • fderiv ℝ ψ x + ψ x • fderiv ℝ b ((t • id) x) ∘SL (t • ContinuousLinearMap.id ℝ Cf)) v = … -/ simp
  obtain ⟨M,m⟩:=(bk.fderiv_apply ℝ v).exists_bound_of_continuous (by fun_prop)
  --> M : ℝ;  m : ∀ (x : Cf), ‖(fderiv ℝ b x) v‖ ≤ M
  simp only [e]
  --> ⊢ Tendsto (fun t => ∫ (x : Cf), (b (t • x) * (fderiv ℝ ψ x) v + ψ x * (t * (fderiv ℝ b (t • x)) v)) ^ 2) (𝓝 0) …
  refine tendsto_integral_filter_of_dominated_convergence _ (.of_forall fun t=>Continuous.aestronglyMeasurable (by fun_prop)) ?_ ((d.fun_add (n.1.const_mul (M^2))).const_mul 2) (.of_forall fun x=>Continuous.tendsto' (by fun_prop) _ _ (by simp [b0]))
  --> ⊢ ∀ᶠ (n : ℝ) in 𝓝 0, ∀ᵐ (a : Cf), ‖(b (n • a) * (fderiv ℝ ψ a) v + ψ a * (n * (fderiv ℝ b (n • a)) v)) ^ 2‖ ≤ 2 * ((fderiv ℝ ψ a) v ^ 2 + M ^ 2 * ψ a ^ 2)
  filter_upwards [Metric.closedBall_mem_nhds (0:ℝ) one_pos] with t ht
  --> t : ℝ;  ht : t ∈ Metric.closedBall 0 1
  --> ⊢ ∀ᵐ (a : Cf), ‖(b (t • a) * (fderiv ℝ ψ a) v + ψ a * (t * (fderiv ℝ b (t • a)) v)) ^ 2‖ ≤ …
  refine .of_forall fun x=>?_
  --> x : Cf
  --> ⊢ ‖(b (t • x) * (fderiv ℝ ψ x) v + ψ x * (t * (fderiv ℝ b (t • x)) v)) ^ 2‖ ≤ 2 * ((fderiv ℝ ψ x) v ^ 2 + M ^ 2 * ψ x ^ 2)
  have u:=pow_le_pow_left₀ (by positivity) (mul_le_mul (mem_closedBall_zero_iff.1 ht) (m (t•x)) (norm_nonneg _) zero_le_one) 2
  --> u : (‖t‖ * ‖(fderiv ℝ b (t • x)) v‖) ^ 2 ≤ (1 * M) ^ 2
  rw [←norm_mul,Real.norm_eq_abs,sq_abs] at u
  --> u : (t * (fderiv ℝ b (t • x)) v) ^ 2 ≤ (1 * M) ^ 2
  rw [Real.norm_of_nonneg (sq_nonneg _)]
  --> ⊢ (b (t • x) * (fderiv ℝ ψ x) v + ψ x * (t * (fderiv ℝ b (t • x)) v)) ^ 2 ≤ 2 * ((fderiv ℝ ψ x) v ^ 2 + M ^ 2 * ψ x ^ 2)
  linarith [mul_le_mul_of_nonneg_right u (sq_nonneg (ψ x)),mul_le_mul_of_nonneg_right (b1 (t•x)) (sq_nonneg (fderiv ℝ ψ x v)),sq_nonneg (b (t•x)*fderiv ℝ ψ x v-ψ x*(t*fderiv ℝ b (t•x) v))]
 have N:=A (fun _=>1) continuous_const (n.mul 1).1
 --> N : Tendsto (fun t => ∫ (x : Cf), 1 * f t x ^ 2) (𝓝 0) (𝓝 (∫ (x : Cf), 1 * ψ x ^ 2))
 simp only [one_mul,n.2] at N
 --> N : Tendsto (fun t => ∫ (x : Cf), f t x ^ 2) (𝓝 0) (𝓝 1)
 have Q:Tendsto (fun t=>QQ (f t)) (𝓝 0) (𝓝 (QQ ψ)) := ((tendsto_finset_sum _ fun i _=>tendsto_finset_sum _ fun k _=>B _ (d i k)).const_mul _).add (A _ wc w)
 have R:=(N.inv₀ one_ne_zero).mul Q
 --> R : Tendsto (fun x => (∫ (x_1 : Cf), f x x_1 ^ 2)⁻¹ * QQ (f x)) (𝓝 0) (𝓝 (1⁻¹ * QQ ψ))
 rw [inv_one,one_mul] at R
 --> R : Tendsto (fun x => (∫ (x_1 : Cf), f x x_1 ^ 2)⁻¹ * QQ (f x)) (𝓝 0) (𝓝 (QQ ψ))
 apply ge_of_tendsto (R.mono_left (nhdsWithin_le_nhds (s:={0}ᶜ)))
 --> ⊢ ∀ᶠ (c : ℝ) in 𝓝[≠] 0, quantity ≤ (∫ (x : Cf), f c x ^ 2)⁻¹ * QQ (f c)
 filter_upwards [self_mem_nhdsWithin,nhdsWithin_le_nhds (N.eventually (lt_mem_nhds one_pos))] with t t0 tn
 --> t : ℝ;  t0 : t ∈ {0}ᶜ;  tn : 0 < ∫ (x : Cf), f t x ^ 2
 --> ⊢ quantity ≤ (∫ (x : Cf), f t x ^ 2)⁻¹ * QQ (f t)
 refine up2 H (ψ:=f t) (by fun_prop) (bk.comp_smul (show t≠0 from t0)).mul_right (fun i j u v x=>?_) tn
 --> i j : Fin 14;  u : i ≠ j;  v : ↑i < 7 ↔ ↑j < 7;  x : Fin 14 → Space
 --> ⊢ f t (x ∘ ⇑(Equiv.swap i j)) = -f t x
 show b ((t•x)∘Equiv.swap i j)*_=_
 --> ⊢ b ((t • x) ∘ ⇑(Equiv.swap i j)) * ψ (x ∘ ⇑(Equiv.swap i j)) = -f t x
 rw [bs,p i j u v,mul_neg]
def ch (p) := ga (al p) (pt (ce p))
def lc (c:ℕ→ℝ) (x:Space) := ∑p∈range nb,c p*ch p x
def ip (c d:ℕ→ℝ) := ∑p∈range nb,∑q∈range nb,c p*d q*SS p q
lemma ap (H:Facts) {p q} (a:p∈range nb) (b:q∈range nb):0<al p+al q := add_pos (H.1 p (mem_range.1 a)) (H.1 q (mem_range.1 b))
lemma chm {p q} (h:0<al p+al q) (x):ch p x*ch q x=pk p q*ga (al p+al q) (pt (pc p q)) x := by
 rw [ch,ch,gmul h _ _ (pt (pc p q)) x fun _=>rfl,ga,ptd];/-> ⊢ Real.exp (-(al p * al q / (al p + al q)) * ∑ k ∈ range 3, (ce p k - ce q k) ^ 2) * ga (al p + al q) (pt (pc p q)) x = … -/ rfl
lemma lcm2 (H:Facts) (c d x):lc c x*lc d x=∑p∈range nb,∑q∈range nb,c p*d q*pk p q*ga (al p+al q) (pt (pc p q)) x := by
 rw [lc,lc,sum_mul_sum];/-> ⊢ ∑ i ∈ range nb, ∑ j ∈ range nb, c i * ch i x * (d j * ch j x) = … -/ exact sum_congr rfl fun p a=>sum_congr rfl fun q b=>by linear_combination c p*d q*chm (ap H a b) x
lemma ipi (H:Facts) (c d):HI (fun x=>lc c x*lc d x) (ip c d) :=
 (HI.sum _ fun p a=>HI.sum _ fun q b=>(gi (ap H a b) (pt (pc p q))).mul (c p*d q*pk p q)).cg (fun x=>(lcm2 H c d x).symm) (by simp only [ip,SS,mul_assoc])
lemma ips (H:Facts) (c d):ip c d=ip d c := by rw [←(ipi H c d).2,←(ipi H d c).2];/-> ⊢ ∫ (x : Space), (fun x => lc c x * lc d x) x = ∫ (x : Space), (fun x => lc d x * lc c x) x -/ simp only [mul_comm]
lemma gso (H:Facts) (t):∀i j,i<7 → j < i → j<t → ip (GS t i) (GS t j)=0 := by
 induction t with
 --> ⊢ ∀ (i j : ℕ), i < 7 → j < i → j < 0 → ip (GS 0 i) (GS 0 j) = 0
 | zero => intros;/-> a✝² : i✝ < 7;  a✝¹ : j✝ < i✝;  a✝ : j✝ < 0  ⊢ ip (GS 0 i✝) (GS 0 j✝) = 0 -/ omega
 | succ t I =>
  --> I : ∀ (i j : ℕ), i < 7 → j < i → j < t → ip (GS t i) (GS t j) = 0
  --> ⊢ ∀ (i j : ℕ), i < 7 → j < i → j < t + 1 → ip (GS (t + 1) i) (GS (t + 1) j) = 0
  intro i j a b c
  --> i j : ℕ;  a : i < 7;  b : j < i;  c : j < t + 1
  have e (i) (h:i<t+1):GS (t+1) i=GS t i := by funext p;rw [GS];/-> p : ℕ  ⊢ (if t + 1 = 0 then D0 i p else if i < t + 1 then GS (t + 1 - 1) i p else GS (t + 1 - 1) i p - ((∑ q ∈ range nb, ∑ r ∈ range nb, GS (t + 1 - 1) i q * GS (t + 1 - 1) (t + 1 - 1) r * SS q r) / ∑ q ∈ range nb, ∑ r ∈ range nb, GS (t + 1 - 1) (t + 1 - 1) q * GS (t + 1 - 1) (t + 1 - 1) r * SS q r) * GS (t + 1 - 1) (t + 1 - 1) p) = GS t i p -/ simp [h]
  rw [e j c]
  --> ⊢ ip (GS (t + 1) i) (GS t j) = 0
  by_cases h:i<t+1
  --> h : i < t + 1
  · rw [e i h];/-> ⊢ ip (GS t i) (GS t j) = 0 -/ exact I i j a b (by omega)
  --> h : ¬i < t + 1
  have f:GS (t+1) i=fun p=>GS t i p-ip (GS t i) (GS t t)/ip (GS t t) (GS t t)*GS t t p := by funext p;rw [GS,if_neg (by omega),if_neg h];/-> p : ℕ  ⊢ GS (t + 1 - 1) i p - ((∑ q ∈ range nb, ∑ r ∈ range nb, GS (t + 1 - 1) i q * GS (t + 1 - 1) (t + 1 - 1) r * SS q r) / ∑ q ∈ range nb, ∑ r ∈ range nb, GS (t + 1 - 1) (t + 1 - 1) q * GS (t + 1 - 1) (t + 1 - 1) r * SS q r) * GS (t + 1 - 1) (t + 1 - 1) p = … -/ rfl
  have l (u v w:ℕ→ℝ) (r:ℝ):ip (fun p=>u p-r*v p) w=ip u w-r*ip v w := by simp only [ip,mul_sum,←sum_sub_distrib];sc;/-> x✝² : x✝³ ∈ range nb;  x✝ : x✝¹ ∈ range nb  ⊢ (u x✝³ - r * v x✝³) * w x✝¹ * SS x✝³ x✝¹ = u x✝³ * w x✝¹ * SS x✝³ x✝¹ - r * (v x✝³ * w x✝¹ * SS x✝³ x✝¹) -/ ring
  rw [f,l]
  --> ⊢ ip (GS t i) (GS t j) - ip (GS t i) (GS t t) / ip (GS t t) (GS t t) * ip (GS t t) (GS t j) = 0
  by_cases k:j=t
  --> k : j = t
  · have:0 < ip (GS t t) (GS t t):=H.2.2.1 t (by omega) t (by omega)
    rw [k,div_mul_cancel₀ _ this.ne',sub_self]
  --> k : ¬j = t
  · rw [I i j a b (by omega),I t j (by omega) (by omega) (by omega)];/-> ⊢ 0 - ip (GS t i) (GS t t) / ip (GS t t) (GS t t) * 0 = 0 -/ simp
def ph (i:Fin 14) := lc (CC (i.val%7))
def dl (i j:Fin 14):ℝ := if i.val%7=j.val%7 then 1 else 0
lemma orth (H:Facts) (i j):HI (fun x=>ph i x*ph j x) (dl i j) := by
 refine (ipi H _ _).cg (fun _=>rfl) ?_
 --> ⊢ ip (CC (↑i % 7)) (CC (↑j % 7)) = dl i j
 unfold dl
 --> ⊢ ip (CC (↑i % 7)) (CC (↑j % 7)) = if ↑i % 7 = ↑j % 7 then 1 else 0
 have a:i.val%7<7:=by omega
 have b:j.val%7<7:=by omega
 generalize i.val%7=i at *;generalize j.val%7=j at *
 --> i : ℕ;  a : i < 7;  j : ℕ;  b : j < 7  ⊢ ip (CC i) (CC j) = if i = j then 1 else 0
 have:ip (CC i) (CC j)=ip (GS 7 i) (GS 7 j)/(√(NN 7 i)*√(NN 7 j)) := by simp only [ip,CC,sum_div];sc;/-> x✝² : x✝³ ∈ range nb;  x✝ : x✝¹ ∈ range nb  ⊢ GS 7 i x✝³ / √(NN 7 i) * (GS 7 j x✝¹ / √(NN 7 j)) * SS x✝³ x✝¹ = GS 7 i x✝³ * GS 7 j x✝¹ * SS x✝³ x✝¹ / (√(NN 7 i) * √(NN 7 j)) -/ ring
 rw [this]
 --> ⊢ ip (GS 7 i) (GS 7 j) / (√(NN 7 i) * √(NN 7 j)) = if i = j then 1 else 0
 rcases lt_trichotomy i j with h|rfl|h
 --> h : i < j
 · rw [ips H,gso H 7 j i b h a];/-> ⊢ 0 / (√(NN 7 i) * √(NN 7 j)) = if i = j then 1 else 0 -/ simp [h.ne]
 --> j : Fin 14;  b : i < 7;  this : ip (CC i) (CC i) = ip (GS 7 i) (GS 7 i) / (√(NN 7 i) * √(NN 7 i))
 --> ⊢ ip (GS 7 i) (GS 7 i) / (√(NN 7 i) * √(NN 7 i)) = if i = i then 1 else 0
 · have p:=H.2.2.1 7 (by omega) i a
   --> p : 0 < NN 7 i
   rw [Real.mul_self_sqrt p.le,if_pos rfl];/-> ⊢ ip (GS 7 i) (GS 7 i) / NN 7 i = 1 -/ exact div_self p.ne'
 --> h : j < i
 · rw [gso H 7 i j a h b];simp [h.ne']
def AA (a:ℝ) (i j:Fin 14) (z:Space) := ∑p∈range nb,∑q∈range nb,ac a (i.val%7) (j.val%7) p q*ga (aex a p q) (pt (pc p q)) z
lemma aai (H:Facts) {a:ℝ} (h:0<a) (z i j):HI (fun x=>ph i x*ph j x*ga a z x) (AA a i j z) :=
 (HI.sum _ fun p u=>HI.sum _ fun q v=>(gg (ap H u v) h (pt (pc p q)) z).mul (CC (i.val%7) p*CC (j.val%7) q*pk p q)).cg (fun x=>by simp only [ph,lcm2 H,sum_mul];sc;ring) (by simp only [AA,ac,ov,ga,aex,norm_sub_rev z,mul_assoc])
lemma eei (H:Facts) {m} (h:0<ex 2 m) (i j k l):HI (fun z=>AA (2*ex 2 m) i j z*AA (2*ex 2 m) k l z) (EE m (i.val%7) (j.val%7) (k.val%7) (l.val%7)) := by
 have P {p q} (a:p∈range nb) (b:q∈range nb):0<aex (2*ex 2 m) p q := by have:=ap H a b;unfold aex;/-> this : 0 < al p + al q  ⊢ 0 < (al p + al q) * (2 * ex 2 m) / (al p + al q + 2 * ex 2 m) -/ positivity
 refine (HI.sum _ fun p a=>HI.sum _ fun q b=>(HI.sum _ fun r c=>HI.sum _ fun s d=>(gg (P (p:=p) (q:=q) a b) (P c d) (pt (pc p q)) (pt (pc r s))).mul (AC m (k.val%7) (l.val%7) r s)).mul (AC m (i.val%7) (j.val%7) p q)).cg (fun z=>?_) (by simp only [ptd];/-> ⊢ ∑ x ∈ range nb, ∑ x_1 ∈ range nb, AC m (↑i % 7) (↑j % 7) x x_1 * ∑ x_2 ∈ range nb, ∑ x_3 ∈ range nb, AC m (↑k % 7) (↑l % 7) x_2 x_3 * ov (aex (2 * ex 2 m) x x_1) (aex (2 * ex 2 m) x_2 x_3) (∑ k ∈ range 3, (pc x x_1 k - pc x_2 x_3 k) ^ 2) = EE m (↑i % 7) (↑j % 7) (↑k % 7) (↑l % 7) -/ rfl)
 --> z : Space
 --> ⊢ ∑ i_1 ∈ range nb, ∑ i_2 ∈ range nb, AC m (↑i % 7) (↑j % 7) i_1 i_2 * ∑ i ∈ range nb, ∑ i_3 ∈ range nb, AC m (↑k % 7) (↑l % 7) i i_3 * (ga (aex (2 * ex 2 m) i_1 i_2) (pt (pc i_1 i_2)) z * ga (aex (2 * ex 2 m) i i_3) (pt (pc i i_3)) z) = …
 simp only [AA,sum_mul];sc;simp only [mul_sum,AC];/-> x✝² : x✝³ ∈ range nb;  x✝ : x✝¹ ∈ range nb  ⊢ (long) -/ exact sum_congr rfl fun _ _=>sum_congr rfl fun _ _=>by ring
def dp (k:Fin 3) (i:Fin 14) (x:Space) := ∑p∈range nb,CC (i.val%7) p*(-2*al p*(x k-ce p k)*ch p x)
lemma tti (H:Facts) (k i j):HI (fun x=>dp k i x*dp k j x) (TT (i.val%7) (j.val%7) k) := by
 simp only [dp,sum_mul_sum]
 --> ⊢ HI (fun x => ∑ i_1 ∈ range nb, ∑ j_1 ∈ range nb, CC (↑i % 7) i_1 * (-2 * al i_1 * (x.ofLp k - ce i_1 ↑k) * ch i_1 x) * (CC (↑j % 7) j_1 * (-2 * al j_1 * (x.ofLp k - ce j_1 ↑k) * ch j_1 x))) (TT (↑i % 7) (↑j % 7) ↑k)
 refine HI.sum _ fun p a=>HI.sum _ fun q b=>?_
 --> p : ℕ;  a : p ∈ range nb;  q : ℕ;  b : q ∈ range nb
 --> ⊢ HI (fun x => CC (↑i % 7) p * (-2 * al p * (x.ofLp k - ce p ↑k) * ch p x) * (CC (↑j % 7) q * (-2 * al q * (x.ofLp k - ce q ↑k) * ch q x))) (CC (↑i % 7) p * CC (↑j % 7) q * (4 * al p * al q * pk p q * (((pc p q ↑k - ce p ↑k) * (pc p q ↑k - ce q ↑k) + 1 / (2 * (al p + al q))) * vol (al p + al q))))
 refine (((mom3 (ap H a b) (pt (pc p q)) k ((pc p q k-ce p k)*(pc p q k-ce q k)) (2*pc p q k-ce p k-ce q k) 1).mul (4*al p*al q*pk p q)).mul _).cg (fun x=>?_) rfl
 --> x : Space
 --> ⊢ CC (↑i % 7) p * CC (↑j % 7) q * (4 * al p * al q * pk p q * ((… + (2 * pc p q ↑k - ce p ↑k - ce q ↑k) * (x.ofLp k - (pt (pc p q)).ofLp k) + 1 * (x.ofLp k - (pt (pc p q)).ofLp k) ^ 2) * ga (al p + al q) (pt (pc p q)) x)) = CC (↑i % 7) p * (-2 * al p * (x.ofLp k - ce p ↑k) * ch p x) * (CC (↑j % 7) q * (-2 * al q * (x.ofLp k - ce q ↑k) * ch q x))
 rw [show pt (pc p q) k=pc p q k from rfl]
 --> ⊢ CC (↑i % 7) p * CC (↑j % 7) q * (4 * al p * al q * pk p q * ((… + (2 * pc p q ↑k - ce p ↑k - ce q ↑k) * (x.ofLp k - pc p q ↑k) + 1 * (x.ofLp k - pc p q ↑k) ^ 2) * ga (al p + al q) (pt (pc p q)) x)) = …
 linear_combination -(CC (i.val%7) p*CC (j.val%7) q*4*al p*al q*(x k-ce p k)*(x k-ce q k))*chm (ap H a b) x
lemma phd (k i x):HasDerivAt (fun t:ℝ=>ph i (x+t•EuclideanSpace.single k 1)) (dp k i x) 0 := by
 unfold ph lc dp
 --> ⊢ HasDerivAt (fun t => ∑ p ∈ range nb, CC (↑i % 7) p * ch p (x + t • EuclideanSpace.single k 1)) (∑ p ∈ range nb, CC (↑i % 7) p * (-2 * al p * (x.ofLp k - ce p ↑k) * ch p x)) 0
 refine HasDerivAt.fun_sum fun p _=>HasDerivAt.const_mul _ ?_
 --> p : ℕ;  x✝ : p ∈ range nb
 --> ⊢ HasDerivAt (fun t => ch p (x + t • EuclideanSpace.single k 1)) (-2 * al p * (x.ofLp k - ce p ↑k) * ch p x) 0
 have e (t:ℝ):‖x+t•EuclideanSpace.single k 1-pt (ce p)‖^2=‖x-pt (ce p)‖^2+t*(2*(x k-ce p k)+t) := by
  simp only [ns,Fin.sum_univ_three];/-> ⊢ (x + t • EuclideanSpace.single k 1 - pt (ce p)).ofLp 0 ^ 2 + (x + t • EuclideanSpace.single k 1 - pt (ce p)).ofLp 1 ^ 2 + (x + t • EuclideanSpace.single k 1 - pt (ce p)).ofLp 2 ^ 2 = (x - pt (ce p)).ofLp 0 ^ 2 + (x - pt (ce p)).ofLp 1 ^ 2 + (x - pt (ce p)).ofLp 2 ^ 2 + t * (2 * (x.ofLp k - ce p ↑k) + t) -/ fin_cases k <;> simp [pt] <;> ring
 simp only [ch,ga,e]
 --> ⊢ HasDerivAt (fun t => Real.exp (-al p * (‖x - pt (ce p)‖ ^ 2 + t * (2 * (x.ofLp k - ce p ↑k) + t)))) (-2 * al p * (x.ofLp k - ce p ↑k) * Real.exp (-al p * ‖x - pt (ce p)‖ ^ 2)) 0
 have I:=hasDerivAt_id' (0:ℝ)
 --> I : HasDerivAt (fun x => x) 1 0
 exact (((I.fun_mul (I.const_add _)).const_add _).const_mul _).exp.congr_deriv (by simp;/-> ⊢ Real.exp (-(al p * ‖x - pt (ce p)‖ ^ 2)) * (al p * (2 * (x.ofLp k - ce p ↑k))) = 2 * al p * (x.ofLp k - ce p ↑k) * Real.exp (-(al p * ‖x - pt (ce p)‖ ^ 2)) -/ ring)
abbrev Pm := Equiv.Perm (Fin 14)
def SG:Subgroup Pm where
 carrier:={σ|∀i,(σ i).val/7=i.val/7}
 one_mem':=fun _=>rfl
 mul_mem':=fun a b i=>(a _).trans (b i)
 inv_mem':=fun {σ} a i=>by simpa using (a (σ⁻¹ i)).symm
instance fsg:Fintype SG:=Classical.choice (nonempty_fintype _)
def sg (σ:SG):ℝ := ((Equiv.Perm.sign σ.1:ℤ):ℝ)/√(Fintype.card SG)
lemma sg2 (σ):sg σ*sg σ=1/Fintype.card SG := by
 rw [sg,div_mul_div_comm,Real.mul_self_sqrt (Nat.cast_nonneg _),←Int.cast_mul,Int.units_coe_mul_self,Int.cast_one]
lemma av (c:ℝ):∑σ,sg σ*sg σ*c=c := by
 have:(Fintype.card SG:ℝ)≠0:=Nat.cast_ne_zero.2 Fintype.card_ne_zero
 simp only [sg2,sum_const,card_univ,nsmul_eq_mul];/-> ⊢ ↑(Fintype.card ↥SG) * (1 / ↑(Fintype.card ↥SG) * c) = c -/ field_simp
def sw (i j:Fin 14) (h:i.val/7=j.val/7):SG := ⟨Equiv.swap i j,fun k=>by rw [Equiv.swap_apply_def];split_ifs <;> omega⟩
lemma sgs {i j} (n:i≠j) (h σ):sg (σ*sw i j h)= -sg σ := by simp [sg,sw,n,neg_div]
def Ps (x:Cf) := ∑σ,sg σ*∏i,ph (σ.1 i) (x i)
lemma psc:ContDiff ℝ (⊤:ℕ∞) Ps := by
 have h (p) (i:Fin 14):ContDiff ℝ (⊤:ℕ∞) fun x:Cf=>ch p (x i) := (contDiff_const.mul (ContDiff.norm_sq ℝ (f:=fun x:Cf=>x i-pt (ce p)) (by fun_prop))).exp
 unfold Ps ph lc
 --> ⊢ ContDiff ℝ ↑⊤ fun x => ∑ σ, sg σ * ∏ i, ∑ p ∈ range nb, CC (↑(↑σ i) % 7) p * ch p (x i)
 exact ContDiff.sum fun _ _=>contDiff_const.mul (contDiff_prod fun i _=>ContDiff.sum fun p _=>contDiff_const.mul (h p i))
lemma psp:Pauli 7 Ps := by
 intro i j n h x
 --> i j : Fin 14;  n : i ≠ j;  h : ↑i < 7 ↔ ↑j < 7;  x : Fin 14 → Space
 --> ⊢ Ps (x ∘ ⇑(Equiv.swap i j)) = -Ps x
 have e:i.val/7=j.val/7:=by omega
 rw [Ps,Ps,←Equiv.sum_comp (Equiv.mulRight (sw i j e)),←sum_neg_distrib]
 --> ⊢ ∑ i_1, sg ((Equiv.mulRight (sw i j e)) i_1) * ∏ i_2, ph (↑((Equiv.mulRight (sw i j e)) i_1) i_2) ((x ∘ ⇑(Equiv.swap i j)) i_2) = ∑ x_1, -(sg x_1 * ∏ i, ph (↑x_1 i) (x i))
 refine sum_congr rfl fun σ _=>?_
 --> σ : ↥SG;  x✝ : σ ∈ univ
 --> ⊢ sg ((Equiv.mulRight (sw i j e)) σ) * ∏ i_1, ph (↑((Equiv.mulRight (sw i j e)) σ) i_1) ((x ∘ ⇑(Equiv.swap i j)) i_1) = -(sg σ * ∏ i, ph (↑σ i) (x i))
 rw [Equiv.coe_mulRight,sgs n,neg_mul,←Equiv.prod_comp (Equiv.swap i j) fun i=>ph (σ.1 i) (x i)];/-> ⊢ -(sg σ * ∏ i_1, ph (↑((fun x => x * sw i j e) σ) i_1) ((x ∘ ⇑(Equiv.swap i j)) i_1)) = -(sg σ * ∏ i_1, ph (↑σ ((Equiv.swap i j) i_1)) (x ((Equiv.swap i j) i_1))) -/ rfl
lemma sl {u:Fin 14 → Fin 14 → Space→ℝ} {w:Fin 14 → Space→ℝ} {M:Fin 14 → Fin 14 → Fin 14→ℝ} (h:∀l a b,HI (fun x=>u l a x*u l b x*w l x) (M l a b)):HI (fun x:Cf=>(∏l,w l (x l))*(∑σ,sg σ*∏l,u l (σ.1 l) (x l))^2) (∑σ,∑τ,sg σ*sg τ*∏l,M l (σ.1 l) (τ.1 l)) :=
 (HI.sum univ fun σ _=>HI.sum univ fun τ _=>(HI.prod fun l=>h l ((σ:SG).1 l) ((τ:SG).1 l)).mul (sg σ*sg τ)).cg (fun x=>by rw [sq,sum_mul_sum];simp only [mul_sum,prod_mul_distrib];sc;ring) rfl
lemma dz (σ τ:SG) (l) (h:σ.1 l≠τ.1 l):dl (σ.1 l) (τ.1 l)=0 := if_neg (by have:=σ.2 l;have:=τ.2 l;/-> this✝ : ↑(↑σ l) / 7 = ↑l / 7;  this : ↑(↑τ l) / 7 = ↑l / 7  ⊢ ¬↑(↑σ l) % 7 = ↑(↑τ l) % 7 -/ omega)
lemma two (σ τ:Pm) (i j) (h:∀l,l≠i → l≠j → σ l=τ l):τ=σ ∨ τ=σ*Equiv.swap i j := by
 have a:=σ.injective
 have b:=τ.injective
 obtain ⟨p,hp⟩:=σ.surjective (τ i)
 obtain ⟨q,hq⟩:=σ.surjective (τ j)
 have u:p=i∨p=j:=by grind
 have v:q=i∨q=j:=by grind
 rcases u with u|u
 · left;refine Equiv.ext fun l=>?_;grind
 · right;refine Equiv.ext fun l=>?_;rw [Equiv.Perm.mul_apply,Equiv.swap_apply_def];grind
lemma r1 (i) (M:Fin 14 → Fin 14→ℝ) (σ):∑τ,sg σ*sg τ*∏l,(if l=i then M else dl) (σ.1 l) (τ.1 l)=sg σ*sg σ*M (σ.1 i) (σ.1 i) := by
 rw [Fintype.sum_eq_single σ]
 --> ⊢ sg σ * sg σ * ∏ l, (if l = i then M else dl) (↑σ l) (↑σ l) = sg σ * sg σ * M (↑σ i) (↑σ i)
 · simp [ite_apply,dl]
 --> ⊢ ∀ (x : ↥SG), x ≠ σ → sg σ * sg x * ∏ l, (if l = i then M else dl) (↑σ l) (↑x l) = 0
 intro τ n
 --> τ : ↥SG;  n : τ ≠ σ  ⊢ sg σ * sg τ * ∏ l, (if l = i then M else dl) (↑σ l) (↑τ l) = 0
 obtain ⟨l,a,b⟩:∃l,l≠i ∧ σ.1 l≠τ.1 l := by
  by_contra! h
  --> h : ∀ (l : Fin 14), l ≠ i → ↑σ l = ↑τ l  ⊢ False
  rcases two σ τ i i fun l a _=>h l a with e|e
  --> e : ↑τ = ↑σ
  · exact n (Subtype.ext e)
  --> e : ↑τ = ↑σ * Equiv.swap i i
  · rw [Equiv.swap_self] at e;/-> e : ↑τ = ↑σ * Equiv.refl (Fin 14) -/ exact n (Subtype.ext e)
 rw [prod_eq_zero (mem_univ l) (by rw [if_neg a,dz _ _ _ b]),mul_zero]
lemma r2 {i j} (n:i≠j) (M:Fin 14 → Fin 14→ℝ) (σ):∑τ,sg σ*sg τ*∏l,(if l=i∨l=j then M else dl) (σ.1 l) (τ.1 l)=sg σ*sg σ*(M (σ.1 i) (σ.1 i)*M (σ.1 j) (σ.1 j)-(if i.val/7=j.val/7 then 1 else 0)*(M (σ.1 i) (σ.1 j)*M (σ.1 j) (σ.1 i))) := by
 have z (τ:SG) (a:τ≠σ) (b:τ.1≠σ.1*Equiv.swap i j):sg σ*sg τ*∏l,(if l=i∨l=j then M else dl) (σ.1 l) (τ.1 l)=0 := by
  obtain ⟨l,a,b,c⟩:∃l,l≠i ∧ l≠j ∧ σ.1 l≠τ.1 l := by
   by_contra! h
   --> h : ∀ (l : Fin 14), l ≠ i → l ≠ j → ↑σ l = ↑τ l  ⊢ False
   exact (two σ τ i j h).elim (fun e=>a (Subtype.ext e)) b
  rw [prod_eq_zero (mem_univ l) (by rw [if_neg (not_or.2 ⟨a,b⟩),dz _ _ _ c]),mul_zero]
 by_cases h:i.val/7=j.val/7
 --> h : ↑i / 7 = ↑j / 7
 · rw [Fintype.sum_eq_add σ (σ*sw i j h) (by simp [sw,Subtype.ext_iff,n]) fun τ a=>z τ a.1 fun e=>a.2 (Subtype.ext e),sgs n,Fintype.prod_eq_mul i j n,Fintype.prod_eq_mul i j n]
   --> ⊢ sg σ * sg σ * ((if i = i ∨ i = j then M else dl) (↑σ i) (↑σ i) * (if j = i ∨ j = j then M else dl) (↑σ j) (↑σ j)) + sg σ * -sg σ * ((if i = i ∨ i = j then M else dl) (↑σ i) (↑(σ * sw i j h) i) * (if j = i ∨ j = j then M else dl) (↑σ j) (↑(σ * sw i j h) j)) = …
   · simp [sw,h];/-> ⊢ sg σ * sg σ * (M (↑σ i) (↑σ i) * M (↑σ j) (↑σ j)) + -(sg σ * sg σ * (M (↑σ i) (↑σ j) * M (↑σ j) (↑σ i))) = sg σ * sg σ * (M (↑σ i) (↑σ i) * M (↑σ j) (↑σ j) - M (↑σ i) (↑σ j) * M (↑σ j) (↑σ i)) -/ ring
   --> ⊢ ∀ (x : Fin 14), x ≠ i ∧ x ≠ j → (if x = i ∨ x = j then M else dl) (↑σ x) (↑(σ * sw i j h) x) = 1
   all_goals rintro l ⟨a,b⟩;simp [a,b,dl,sw,Equiv.swap_apply_def]
 --> h : ¬↑i / 7 = ↑j / 7
 · rw [Fintype.sum_eq_single σ fun τ a=>z τ a fun e=>h (by have a:=τ.2 i;have:=σ.2 j;rw [e,Equiv.Perm.mul_apply,Equiv.swap_apply_left] at a;omega),Fintype.prod_eq_mul i j n]
   --> ⊢ sg σ * sg σ * ((if i = i ∨ i = j then M else dl) (↑σ i) (↑σ i) * (if j = i ∨ j = j then M else dl) (↑σ j) (↑σ j)) = …
   · simp [h]
   --> ⊢ ∀ (x : Fin 14), x ≠ i ∧ x ≠ j → (if x = i ∨ x = j then M else dl) (↑σ x) (↑σ x) = 1
   rintro l ⟨a,b⟩;/-> l : Fin 14;  a : l ≠ i;  b : l ≠ j  ⊢ (if l = i ∨ l = j then M else dl) (↑σ l) (↑σ l) = 1 -/ simp [a,b,dl]
lemma o1 (H:Facts) {w:Space→ℝ} {M:Fin 14 → Fin 14→ℝ} (h:∀a b,HI (fun x=>ph a x*ph b x*w x) (M a b)) (i):HI (fun x=>w (x i)*Ps x^2) (∑σ,sg σ*sg σ*M (σ.1 i) (σ.1 i)) :=
 (sl (u:=fun _=>ph) (w:=fun l x=>if l=i then w x else 1) (M:=fun l=>if l=i then M else dl) fun l a b=>by by_cases e:l=i <;> simp [e,h,orth H]).cg (fun x=>by simp [Ps]) (by simp only [r1])
lemma av1 (f:Fin 14→ℝ):∑i,∑σ,sg σ*sg σ*f (σ.1 i)=∑i,f i := by
 rw [sum_comm];/-> ⊢ ∑ y, ∑ x, sg y * sg y * f (↑y x) = ∑ i, f i -/ simp only [←mul_sum,Equiv.sum_comp,av]
lemma av2 (f:Fin 14 → Fin 14→ℝ):∑i,∑j,∑σ,sg σ*sg σ*f (σ.1 i) (σ.1 j)=∑i,∑j,f i j := by
 rw [←av1 fun i=>∑j,f i j];refine sum_congr rfl fun i _=>?_
 --> i : Fin 14;  x✝ : i ∈ univ
 --> ⊢ ∑ j, ∑ σ, sg σ * sg σ * f (↑σ i) (↑σ j) = ∑ σ, sg σ * sg σ * ∑ j, f (↑σ i) j
 rw [sum_comm];/-> ⊢ ∑ y, ∑ x, sg y * sg y * f (↑y i) (↑y x) = ∑ σ, sg σ * sg σ * ∑ j, f (↑σ i) j -/ simp only [←mul_sum,Equiv.sum_comp]
lemma kin (H:Facts) (i k):HI (fun x=>fderiv ℝ Ps x (ee i k)^2) (∑σ,sg σ*sg σ*TT ((σ.1 i).val%7) ((σ.1 i).val%7) k) := by
 have d:Dv Ps (fun x=>∑σ,sg σ*∏l,(if l=i then dp k else ph) (σ.1 l) (x l)) (ee i k) := by
  refine fun x=>HasDerivAt.fun_sum fun σ _=>HasDerivAt.const_mul _ ?_
  --> x : Cf;  σ : ↥SG;  x✝ : σ ∈ univ
  --> ⊢ HasDerivAt (fun t => ∏ i_1, ph (↑σ i_1) ((x + t • ee i k) i_1)) (∏ l, …) 0
  simp only [←mul_prod_erase univ _ (mem_univ i)]
  --> ⊢ HasDerivAt (fun t => ph (↑σ i) ((x + t • ee i k) i) * ∏ i_1 ∈ univ.erase i, ph (↑σ i_1) ((x + t • ee i k) i_1)) ((if True then dp k else ph) (↑σ i) (x i) * ∏ l ∈ univ.erase i, …) 0
  refine (((phd k (σ.1 i) (x i)).mul_const (∏l∈univ.erase i,ph (σ.1 l) (x l))).congr_deriv ?_).congr_of_eventuallyEq (.of_forall fun t=>?_) <;>
   exact congrArg₂ (·*·) (by simp [ee]) (prod_congr rfl fun l h=>by simp [ee,ne_of_mem_erase h])
 exact (sl (u:=fun l=>if l=i then dp k else ph) (w:=fun _ _=>1) (M:=fun l=>if l=i then fun a b=>TT (a.val%7) (b.val%7) k else dl) fun l a b=>by by_cases e:l=i <;> simp [e,tti H,orth H]).cg (fun x=>by rw [d.eq (psc.differentiable (by simp))];simp) (by simp only [r1])
def E2 (m:ℕ) (i j:Fin 14):ℝ := if i=j then 0 else (EE m (i.val%7) (i.val%7) (j.val%7) (j.val%7)-if i.val/7=j.val/7 then EE m (i.val%7) (j.val%7) (j.val%7) (i.val%7) else 0)/vol (4*ex 2 m)
lemma psn (H:Facts):HI (fun x=>Ps x^2) 1 := (o1 H (w:=fun _=>1) (M:=dl) (by simpa using orth H) 0).cg (by simp) (by simp only [dl,if_true,av])
lemma o2 (H:Facts) {m} (h:0<ex 2 m) (i j):HI (fun x=>(if i=j then 0 else ga (ex 2 m) (x j) (x i))*Ps x^2) (∑σ,sg σ*sg σ*E2 m (σ.1 i) (σ.1 j)) := by
 by_cases n:i=j
 --> n : i = j
 · simp [n,E2,HI]
 --> n : ¬i = j
 let F (z:Space) (x:Cf):=Ps x^2*(ga (2*ex 2 m) (x i) z*ga (2*ex 2 m) (x j) z)
 have a (z):=(sl (u:=fun _=>ph) (w:=fun l x=>if l=i∨l=j then ga (2*ex 2 m) z x else 1) (M:=fun l=>if l=i∨l=j then fun a b=>AA (2*ex 2 m) a b z else dl) fun l a b=>by by_cases e:l=i∨l=j <;> simp only [e,if_true,if_false,mul_one,aai H (mul_pos two_pos h),orth H]).cg (g:=F z) (fun x=>by
  --> z : Space;  x : Cf
  --> ⊢ (∏ l, if l = i ∨ l = j then ga (2 * ex 2 m) z (x l) else 1) * (∑ σ, sg σ * ∏ l, ph (↑σ l) (x l)) ^ 2 = F z x
  rw [Fintype.prod_eq_mul i j n (by rintro l ⟨a,b⟩;simp [a,b]),mul_comm];simp [F,Ps,gsym _ z]) (sum_congr rfl fun σ _=>r2 n _ σ)
 --> a : ∀ (z : Space), HI (F z) (∑ σ, sg σ * sg σ * (AA (2 * ex 2 m) (↑σ i) (↑σ i) z * AA (2 * ex 2 m) (↑σ j) (↑σ j) z - (if ↑i / 7 = ↑j / 7 then 1 else 0) * (AA (2 * ex 2 m) (↑σ i) (↑σ j) z * AA (2 * ex 2 m) (↑σ j) (↑σ i) z)))
 have b:=(HI.sum univ fun (σ:SG) _=>((eei H h (σ.1 i) (σ.1 i) (σ.1 j) (σ.1 j)).sub ((eei H h (σ.1 i) (σ.1 j) (σ.1 j) (σ.1 i)).mul (if i.val/7=j.val/7 then 1 else 0))).mul (sg σ*sg σ)).cg (fun z=>(a z).2.symm) rfl
 --> b : HI (fun z => ∫ (x : Cf), F z x) (∑ i_1, sg i_1 * sg i_1 * (EE m (↑(↑i_1 i) % 7) (↑(↑i_1 i) % 7) (↑(↑i_1 j) % 7) (↑(↑i_1 j) % 7) - (if ↑i / 7 = ↑j / 7 then 1 else 0) * EE m (↑(↑i_1 i) % 7) (↑(↑i_1 j) % 7) (↑(↑i_1 j) % 7) (↑(↑i_1 i) % 7)))
 have c:=psc.continuous
 --> c : Continuous Ps
 have I:Integrable (Function.uncurry F) (volume.prod volume) := (integrable_prod_iff (Continuous.aestronglyMeasurable (by unfold Function.uncurry F ga;fun_prop))).2 ⟨.of_forall fun z=>(a z).1,by
  --> ⊢ Integrable (fun x => ∫ (y : Cf), ‖Function.uncurry F (x, y)‖) volume
  have this (z x):‖F z x‖=F z x:=Real.norm_of_nonneg (by unfold F ga;/-> z : Space;  x : Cf  ⊢ 0 ≤ Ps x ^ 2 * (Real.exp (-(2 * ex 2 m) * ‖z - x i‖ ^ 2) * Real.exp (-(2 * ex 2 m) * ‖z - x j‖ ^ 2)) -/ positivity)
  simpa only [Function.uncurry,this] using b.1⟩
 have J:HI (fun x=>∫z,F z x) _ := ⟨I.integral_prod_right,(integral_integral_swap I).symm.trans b.2⟩
 --> J : HI (fun x => ∫ (z : Space), F z x) (∑ i_1, sg i_1 * sg i_1 * (EE m (↑(↑i_1 i) % 7) (↑(↑i_1 i) % 7) (↑(↑i_1 j) % 7) (↑(↑i_1 j) % 7) - (if ↑i / 7 = ↑j / 7 then 1 else 0) * EE m (↑(↑i_1 i) % 7) (↑(↑i_1 j) % 7) (↑(↑i_1 j) % 7) (↑(↑i_1 i) % 7)))
 have v:=vp (a:=4*ex 2 m) (by positivity)
 --> v : 0 < vol (4 * ex 2 m)
 refine (J.mul (1/vol (4*ex 2 m))).cg (fun x=>?_) ?_
 --> x : Cf
 --> ⊢ 1 / vol (4 * ex 2 m) * ∫ (z : Space), F z x = (if i = j then 0 else ga (ex 2 m) (x j) (x i)) * Ps x ^ 2
 · rw [((g2 h (x i) (x j)).mul (Ps x^2)).2,if_neg n];/-> ⊢ 1 / vol (4 * ex 2 m) * (Ps x ^ 2 * (vol (4 * ex 2 m) * ga (ex 2 m) (x j) (x i))) = ga (ex 2 m) (x j) (x i) * Ps x ^ 2 -/ field_simp
 --> ⊢ 1 / vol (4 * ex 2 m) * ∑ i_1, sg i_1 * sg i_1 * (EE m (↑(↑i_1 i) % 7) (↑(↑i_1 i) % 7) (↑(↑i_1 j) % 7) (↑(↑i_1 j) % 7) - (if ↑i / 7 = ↑j / 7 then 1 else 0) * EE m (↑(↑i_1 i) % 7) (↑(↑i_1 j) % 7) (↑(↑i_1 j) % 7) (↑(↑i_1 i) % 7)) = ∑ σ, sg σ * sg σ * E2 m (↑σ i) (↑σ j)
 · rw [mul_sum];refine sum_congr rfl fun σ _=>?_
   --> σ : ↥SG;  x✝ : σ ∈ univ
   --> ⊢ 1 / vol (4 * ex 2 m) * (sg σ * sg σ * (EE m (↑(↑σ i) % 7) (↑(↑σ i) % 7) (↑(↑σ j) % 7) (↑(↑σ j) % 7) - (if ↑i / 7 = ↑j / 7 then 1 else 0) * EE m (↑(↑σ i) % 7) (↑(↑σ j) % 7) (↑(↑σ j) % 7) (↑(↑σ i) % 7))) = sg σ * sg σ * E2 m (↑σ i) (↑σ j)
   rw [E2,if_neg (σ.1.injective.ne n),σ.2 i,σ.2 j];/-> ⊢ … = sg σ * sg σ * ((EE m (↑(↑σ i) % 7) (↑(↑σ i) % 7) (↑(↑σ j) % 7) (↑(↑σ j) % 7) - if ↑i / 7 = ↑j / 7 then EE m (↑(↑σ i) % 7) (↑(↑σ j) % 7) (↑(↑σ j) % 7) (↑(↑σ i) % 7) else 0) / vol (4 * ex 2 m)) -/ split_ifs <;> ring
lemma upper (H:Facts):quantity ≤ UP := by
 have a (A m) (h:m∈range (ln 1)):=(HI.sum univ fun i _=>o1 H (aai H (H.2.1 1 (by omega) m (mem_range.1 h)) (RR A)) i).cg (fun _=>rfl) (av1 fun i=>AA (ex 1 m) i i (RR A))
 --> a : ∀ (A m : ℕ), m ∈ range (ln 1) → HI (fun x => ∑ i, ga (ex 1 m) (RR A) (x i) * Ps x ^ 2) (∑ i, AA (ex 1 m) i i (RR A))
 have b (m) (h:m∈range (ln 2)):=(HI.sum univ fun i _=>HI.sum univ fun j _=>o2 H (H.2.1 2 (by omega) m (mem_range.1 h)) i j).cg (fun _=>rfl) (av2 (E2 m))
 --> b : ∀ m ∈ range (ln 2), HI (fun x => ∑ i, ∑ i_1, (if i = i_1 then 0 else ga (ex 2 m) (x i_1) (x i)) * Ps x ^ 2) (∑ i, ∑ j, E2 m i j)
 have w:=((((psn H).mul (NR+0.1106)).sub (HI.sum (range 7) fun A _=>(HI.sum _ fun m h=>(a A m h).mul (co 1 m)).mul (ZZ A))).add (HI.sum _ fun m h=>(b m h).mul (co 2 m/2))).cg (g:=fun x=>WW x*Ps x^2) (fun x=>by
  --> x : Cf
  --> ⊢ (NR + 0.1106) * Ps x ^ 2 - ∑ i ∈ range 7, ZZ i * ∑ i_1 ∈ range (ln 1), co 1 i_1 * ∑ i_2, ga (ex 1 i_1) (RR i) (x i_2) * Ps x ^ 2 + ∑ i ∈ range (ln 2), co 2 i / 2 * ∑ i_1, ∑ i_2, (if i_1 = i_2 then 0 else ga (ex 2 i) (x i_2) (x i_1)) * Ps x ^ 2 = WW x * Ps x ^ 2
  simp only [←sum_mul,←mul_assoc,←sub_mul,←add_mul]
  --> ⊢ (NR + 0.1106 - ∑ i ∈ range 7, ZZ i * ∑ i_1 ∈ range (ln 1), co 1 i_1 * ∑ i_2, ga (ex 1 i_1) (RR i) (x i_2) + ∑ i ∈ range (ln 2), co 2 i / 2 * ∑ i_1, ∑ i_2, if i_1 = i_2 then 0 else ga (ex 2 i) (x i_2) (x i_1)) * Ps x ^ 2 = WW x * Ps x ^ 2
  rw [WW,←pg,sum_div]
  --> ⊢ … = (NR + 0.1106 - ∑ A ∈ range 7, ZZ A * ∑ i, GG 1 (‖x i - RR A‖ ^ 2) + ∑ i ∈ range (ln 2), (co 2 i * PP fun i_1 j => ga (ex 2 i) (x j) (x i_1)) / 2) * Ps x ^ 2
  refine congrArg (·*Ps x^2) (congrArg₂ (·+·) (congrArg (NR+0.1106-·) ?_) ?_)
  --> ⊢ ∑ i ∈ range 7, ZZ i * ∑ i_1 ∈ range (ln 1), co 1 i_1 * ∑ i_2, ga (ex 1 i_1) (RR i) (x i_2) = ∑ A ∈ range 7, ZZ A * ∑ i, GG 1 (‖x i - RR A‖ ^ 2)
  · refine sum_congr rfl fun _ _=>?_;simp only [GG];rw [sum_comm];/-> x✝¹ : ℕ;  x✝ : x✝¹ ∈ range 7  ⊢ ZZ x✝¹ * ∑ i ∈ range (ln 1), co 1 i * ∑ i_1, ga (ex 1 i) (RR x✝¹) (x i_1) = ZZ x✝¹ * ∑ y ∈ range (ln 1), ∑ x_1, co 1 y * Real.exp (-ex 1 y * ‖x x_1 - RR x✝¹‖ ^ 2) -/ simp only [mul_sum,ga]
  --> ⊢ (∑ i ∈ range (ln 2), …) = …
  · sc;unfold PP;ring) rfl
 --> w : HI (fun x => WW x * Ps x ^ 2) ((NR + 0.1106) * 1 - ∑ i ∈ range 7, ZZ i * ∑ i_1 ∈ range (ln 1), co 1 i_1 * ∑ i_2, AA (ex 1 i_1) i_2 i_2 (RR i) + ∑ i ∈ range (ln 2), co 2 i / 2 * ∑ i_1, ∑ j, E2 i i_1 j)
 refine (up3 H psc psp (psn H) w.1 fun i k=>(kin H i k).1).trans_eq ?_
 --> ⊢ QQ Ps = UP
 have k:∑i,DD Ps i=∑k∈range 3,∑i∈range 14,TT (i%7) (i%7) k := by
  simp only [DD,fun i k=>(kin H i k).2,sum_range];rw [sum_comm]
  --> ⊢ ∑ y, ∑ x, ∑ σ, sg σ * sg σ * TT (↑(↑σ x) % 7) (↑(↑σ x) % 7) ↑y = ∑ i, ∑ i_1, TT (↑i_1 % 7) (↑i_1 % 7) ↑i
  exact sum_congr rfl fun k _=>av1 fun i=>TT (i.val%7) (i.val%7) k
 have v (a i A):AA a i i (RR A)=VV a (i.val%7) A := by simp only [AA,VV,ga,RR,ptd]
 rw [QQ,w.2,k,UP]
 simp only [v,E2,sum_range (n:=14),Fin.val_inj];ring
lemma fin (H:Facts) {a b:ℝ} (z:a ≤ 0) (h:a ≤ LO ∧ UP<b):Claim a ∧ ¬Claim b :=
 ⟨Real.le_sInf (by rintro _ ⟨f,s,rfl⟩;exact h.1.trans (lower H s)) z,not_le.2 ((upper H).trans_lt h.2)⟩
end
theorem main : Facts → Claim (-90.463213) ∧ ¬Claim (-41.738327) :=
 fun H=>fin H (by norm_num) H.2.2.2.2.2.2.2.2.2.2.2.1
```
